# Energy of the ion CH₆BeN⁺ (SMILES [BeH][CH2][NH3+]): bounds proved in Lean

## Problem

I want rigorous lower and upper bounds on the ground-state energy of the ion CH₆BeN⁺ (SMILES [BeH][CH2][NH3+]), in hartree. It has 22 electrons, whose total spin is free. The Hamiltonian is the nonrelativistic Coulomb one, with fixed point nuclei, and the energy includes their repulsion. The Lean file below gives their positions in bohr.

## Result

The exact value is between -158.4482 and -110.0416. The bounds differ by 31% of the size of the lower one.

## The claim in Lean 4

```lean
import Mathlib

open MeasureTheory

abbrev Space := EuclideanSpace ℝ (Fin 3)

/-- `N` quantum particles: their masses, their potential energy, and a condition on their wave function. -/
structure Particles (N : ℕ) where
  mass : Fin N → ℝ
  potential : (Fin N → Space) → ℝ
  Allowed : ((Fin N → Space) → ℝ) → Prop

def Particles.IsState {N : ℕ} (S : Particles N) (ψ : (Fin N → Space) → ℝ) : Prop :=
  ContDiff ℝ (⊤ : ℕ∞) ψ ∧ HasCompactSupport ψ ∧ S.Allowed ψ ∧ ∫ x, ψ x ^ 2 = 1

noncomputable def kinetic {N : ℕ} (mass : Fin N → ℝ) (ψ : (Fin N → Space) → ℝ)
    (x : Fin N → Space) : ℝ :=
  ∑ i, ∑ k, fderiv ℝ ψ x (Pi.single i (EuclideanSpace.single k 1)) ^ 2 / (2 * mass i)

noncomputable def Particles.energy {N : ℕ} (S : Particles N) (ψ : (Fin N → Space) → ℝ) : ℝ :=
  ∫ x, (kinetic S.mass ψ x + S.potential x * ψ x ^ 2)

noncomputable def Particles.groundEnergy {N : ℕ} (S : Particles N) : ℝ :=
  sInf (S.energy '' {ψ | S.IsState ψ})

/-- The Pauli principle for electrons, of which the first `up` have spin up and the rest spin down. -/
def Pauli {N : ℕ} (up : ℕ) (ψ : (Fin N → Space) → ℝ) : Prop :=
  ∀ i j : Fin N, i ≠ j → (i.val < up ↔ j.val < up) → ∀ x, ψ (x ∘ Equiv.swap i j) = -ψ x

/-- The Coulomb energy of electrons at `x`, among nuclei given as (charge, position). -/
noncomputable def coulomb {N : ℕ} (nuclei : List (ℝ × Space)) (x : Fin N → Space) : ℝ :=
  ∑ i, ((∑ j ∈ Finset.Iio i, 1 / ‖x i - x j‖) - (nuclei.map fun n => n.1 / ‖x i - n.2‖).sum)

/-- The Coulomb repulsion of the nuclei, with each pair counted once. -/
noncomputable def nuclearRepulsion : List (ℝ × Space) → ℝ
  | [] => 0
  | n :: rest => (rest.map fun m => n.1 * m.1 / ‖n.2 - m.2‖).sum + nuclearRepulsion rest

/-- `N` electrons, `up` of them with spin up, among fixed nuclei. -/
noncomputable def molecule (N up : ℕ) (nuclei : List (ℝ × Space)) : Particles N where
  mass _ := 1
  potential x := coulomb nuclei x + nuclearRepulsion nuclei
  Allowed := Pauli up

/-- The same particles, with a further condition on their wave function. -/
def Particles.restrict {N : ℕ} (S : Particles N) (P : ((Fin N → Space) → ℝ) → Prop) : Particles N :=
  { S with Allowed := fun ψ => S.Allowed ψ ∧ P ψ }

/-- The same particles, with `V` added to their potential energy. -/
def Particles.perturb {N : ℕ} (S : Particles N) (V : (Fin N → Space) → ℝ) : Particles N :=
  { S with potential := fun x => S.potential x + V x }

/-- The energy levels, by the min-max principle. They are counted from 0, with multiplicity. -/
noncomputable def Particles.level {N : ℕ} (S : Particles N) (k : ℕ) : ℝ :=
  sInf {E | ∃ ψ : Fin (k + 1) → (Fin N → Space) → ℝ, ∀ c : Fin (k + 1) → ℝ, ∑ a, c a ^ 2 = 1 →
    S.IsState (∑ a, c a • ψ a) ∧ S.energy (∑ a, c a • ψ a) ≤ E}

noncomputable def mean {N : ℕ} (f ψ : (Fin N → Space) → ℝ) : ℝ :=
  ∫ x, f x * ψ x ^ 2

/-- The value of `A` in the ground state, or its least value if there are several: the lower limit of
`A ψ` as the energy of `ψ` tends to the lowest. -/
noncomputable def Particles.groundValue {N : ℕ} (S : Particles N) (A : ((Fin N → Space) → ℝ) → ℝ) : ℝ :=
  sSup {a | ∃ ε > 0, ∀ ψ, S.IsState ψ → S.energy ψ ≤ S.groundEnergy + ε → a ≤ A ψ}

noncomputable def nuclei : List (ℝ × Space) :=
  [(4, !₂[-3.311, 0.528, 0]), (6, !₂[-0.418, -1.032, 0]), (7, !₂[1.985, 0.559, 0]),
   (1, !₂[-5.428, 1.818, 0]), (1, !₂[-0.261, -2.276, -1.656]), (1, !₂[-0.261, -2.276, 1.656]),
   (1, !₂[2.105, 1.716, 1.558]), (1, !₂[3.597, -0.533, 0]), (1, !₂[2.105, 1.716, -1.558])]

noncomputable def quantity : ℝ :=
  (molecule 22 11 nuclei).groundEnergy

def Claim (bound : ℝ) : Prop :=
  bound ≤ quantity
```

## Numerical facts

These assertions were checked in ball arithmetic. The proof assumes them, as the proposition `Facts` about exact real numbers, with their definitions in the namespace `Numerics`. A body of `...` stands for an array in the certificate.

```python
# Left out here: 87 repetitive lines, which define qm_gauss_derivative, qm_gauss_coefficient, qm_boys_down, qm_hermite_coulomb, qm_expansion, qm_product, qm_overlap, qm_slopes, qm_triple, qm_cell, qm_below_gaussian, qm_below_shell and more.

def NZ(n:Nat)->Real:
    return real(4) if n==0 else real(6) if n==1 else real(7) if n==2 else real(1) if n==3 else real(1) if n==4 else real(1) if n==5 else real(1) if n==6 else real(1) if n==7 else real(1)
def NX(n:Nat,k:Nat)->Real:
    return (real(-3.311) if k==0 else real(0.528) if k==1 else real(0)) if n==0 else (real(-0.418) if k==0 else real(-1.032) if k==1 else real(0)) if n==1 else (real(1.985) if k==0 else real(0.559) if k==1 else real(0)) if n==2 else (real(-5.428) if k==0 else real(1.818) if k==1 else real(0)) if n==3 else (real(-0.261) if k==0 else real(-2.276) if k==1 else real(-1.656)) if n==4 else (real(-0.261) if k==0 else real(-2.276) if k==1 else real(1.656)) if n==5 else (real(2.105) if k==0 else real(1.716) if k==1 else real(1.558)) if n==6 else (real(3.597) if k==0 else real(-0.533) if k==1 else real(0)) if n==7 else (real(2.105) if k==0 else real(1.716) if k==1 else real(-1.558))
EN=sum(NZ(a)*NZ(b)/sqrt(sum((NX(a,k)-NX(b,k))**2 for k in range(3))) for a in range(9) for b in range(a))
def IX(n:Nat,k:Nat)->Nat:
    return (13073 if k==0 else 16912 if k==1 else 16384) if n==0 else (15966 if k==0 else 15352 if k==1 else 16384) if n==1 else (18369 if k==0 else 16943 if k==1 else 16384) if n==2 else (10956 if k==0 else 18202 if k==1 else 16384) if n==3 else (16123 if k==0 else 14108 if k==1 else 14728) if n==4 else (16123 if k==0 else 14108 if k==1 else 18040) if n==5 else (18489 if k==0 else 18100 if k==1 else 17942) if n==6 else (19981 if k==0 else 15851 if k==1 else 16384) if n==7 else (18489 if k==0 else 18100 if k==1 else 14826)

def ww()->Real: ...
def aa(n:Nat,t:Nat,i:Nat)->Real: ...
def bb(n:Nat,t:Nat,i:Nat)->Real: ...
def env(n:Nat,k:Nat)->Nat: ...
def zz(n:Nat)->Real: ...
def ee(n:Nat)->Real: ...
def dd(n:Nat)->Real: ...
def cc(n:Nat)->Real: ...
def qq(n:Nat)->Real: ...
def vv(n:Nat)->Real: ...
def mesh(n:Nat)->Real: ...
def AA(n:Nat,t:Nat,i:Nat,j:Nat)->Real:
    return aa(n,t,i)+aa(n,t,j)
@table(9,2,3,3,4)
def co(n:Nat,t:Nat,i:Nat,j:Nat,k:Nat)->Real:
    return bb(n,t,i)*bb(n,t,j)*((zz(n) if k==0 else -(zz(n)**2)/8-3*aa(n,t,j) if k==1 else 0 if k==2 else 2*aa(n,t,j)**2) if t==0 else (ee(n) if k==0 else (3*dd(n)-ee(n)**2)/2 if k==1 else -ee(n)*(AA(n,t,i,j)+dd(n)) if k==2 else -AA(n,t,i,j)*dd(n)-dd(n)**2/2))

def sof(m:Real,r:Real)->Real:
    return 2*m/sqrt(pi)*boys(0,m**2*r**2)
def mu(a:Nat)->Real:
    return 1/sqrt(ww()+vv(a))
def Gl(n:Nat,l:Real,h:Real)->Real:
    return sum(min(co(n,t,i,j,k)*(l**k*exp(-AA(n,t,i,j)*h**2)),co(n,t,i,j,k)*(h**k*exp(-AA(n,t,i,j)*l**2))) for t in range(2) for i in range(3) for j in range(3) for k in range(4))
def Sl(n:Nat,l:Real,h:Real)->Real:
    return sum(min(qq(n*8+i)*sof(mu(n*8+i),h),qq(n*8+i)*sof(mu(n*8+i),l)) for i in range(8))+cc(n)
def cell(n:Nat,l:Real,h:Real)->Real:
    s=Sl(n,l,h)
    return Gl(n,l,h)+min(s*l,s*h)
def Pu(n:Nat,k:Nat)->Real:
    return sum(max(bb(n,t,i)*bb(n,t,j)*(exp(-AA(n,t,i,j)*((real(k)+1)/10000)) if k<400000 else 0),bb(n,t,i)*bb(n,t,j)*exp(-AA(n,t,i,j)*(real(k)/10000))) for t in range(2) for i in range(3) for j in range(3))
def ds(c:Nat,x:Nat,w:Nat)->Nat:
    return (x-c)**2 if c<=x else (c-(x+w))**2
def bx(x:Nat,y:Nat,z:Nat,w:Nat)->Nat:
    return sum(env(n,min(400000,(ds(IX(n,0),x,w)+ds(IX(n,1),y,w)+ds(IX(n,2),z,w))//100)) for n in range(9))
def bad(d:Nat,x:Nat,y:Nat,z:Nat)->Nat:
    return 0 if bx(x,y,z,2**d)<=100000 else 1 if d==0 else sum(bad(d-1,x+i*2**(d-1),y+j*2**(d-1),z+k*2**(d-1)) for i in range(2) for j in range(2) for k in range(2))
EE=sum(qq(a)*sof(1/sqrt(vv(a)+vv(b)),sqrt(abs((NX(a//8,0)-NX(b//8,0))**2+(NX(a//8,1)-NX(b//8,1))**2+(NX(a//8,2)-NX(b//8,2))**2)) if a//8!=b//8 else 0)*qq(b) for a in range(72) for b in range(72))
CC=EN-EE/2-22*(1/sqrt(2*pi*ww())+sum(cc(n) for n in range(9)))
LB=CC-2*sum(3*zz(n)**2/8 for n in range(9))
assert all(0<aa(n,t,i) and 1<=aa(n,t,i)*1000 for n in range(9) for t in range(2) for i in range(3))
assert all(0<zz(n) for n in range(9))
assert 0<ww()
assert all(0<vv(a) for a in range(72))
assert all(Pu(n,k)*100000<=real(env(n,k)) for n in range(9) for k in range(400001))
assert all(env(n,k+1)<=env(n,k) for n in range(9) for k in range(400000))
assert sum(env(n,400000) for n in range(9))<=100000
assert bad(15,0,0,0)==0
assert mesh(0)==0 and mesh(200000)==100000000
assert all(0<=mesh(i) and NZ(n)<=cell(n,mesh(i),mesh(i+1)) for n in range(9) for i in range(200000))
assert all(0<=cc(n) and NZ(n)<=sum(-abs(co(n,t,i,j,k))/1000000 for t in range(2) for i in range(3) for j in range(3) for k in range(4))+sum(-abs(qq(n*8+i)) for i in range(8))+cc(n)*100000000 for n in range(9))

def ga(p:Nat)->Real: ...
def gR(p:Nat,k:Nat)->Real: ...
def gC(i:Nat,p:Nat)->Real: ...
def ov(p:Nat,q:Nat,k:Nat)->Real:
    return qm_overlap(ga(p),gR(p,k),0,ga(q),gR(q,k),0)
def sl(p:Nat,q:Nat,k:Nat)->Real:
    return qm_slopes(ga(p),gR(p,k),0,ga(q),gR(q,k),0)
def pr(p:Nat,q:Nat,k:Nat)->Real:
    return qm_product(ga(p),gR(p,k),0,ga(q),gR(q,k),0,0)
@table(78,78)
def gS(p:Nat,q:Nat)->Real:
    return ov(p,q,0)*ov(p,q,1)*ov(p,q,2)
@table(78,78)
def gK(p:Nat,q:Nat)->Real:
    return pr(p,q,0)*pr(p,q,1)*pr(p,q,2)*pi/(ga(p)+ga(q))
@table(78,78,3)
def gQ(p:Nat,q:Nat,k:Nat)->Real:
    return (ga(p)*gR(p,k)+ga(q)*gR(q,k))/(ga(p)+ga(q))
@table(11,11)
def gW(i:Nat,j:Nat)->Real:
    return sum(gC(j,p)*sum(gS(p,q)*gC(i,q) for q in range(78)) for p in range(78))-sum(gW(k,j)*gW(k,i)/gW(k,k) for k in range(i))
@table(11,78)
def gU(i:Nat,p:Nat)->Real:
    return (gC(i,p)-sum(gW(k,i)/sqrt(gW(k,k))*gU(k,p) for k in range(i)))/sqrt(gW(i,i))
@table(78,78)
def gP(p:Nat,q:Nat)->Real:
    return sum(gU(i,p)*gU(i,q) for i in range(11))
def gV(p:Nat,q:Nat,n:Nat)->Real:
    return 2*gK(p,q)*boys(0,(ga(p)+ga(q))*((gQ(p,q,0)-NX(n,0))**2+(gQ(p,q,1)-NX(n,1))**2+(gQ(p,q,2)-NX(n,2))**2))
def gH(p:Nat,q:Nat)->Real:
    return (sl(p,q,0)*ov(p,q,1)*ov(p,q,2)+ov(p,q,0)*sl(p,q,1)*ov(p,q,2)+ov(p,q,0)*ov(p,q,1)*sl(p,q,2))/2-sum(NZ(n)*gV(p,q,n) for n in range(9))
def gG(p:Nat,q:Nat,r:Nat,s:Nat)->Real:
    a=ga(p)+ga(q)
    b=ga(r)+ga(s)
    return 2*gK(p,q)*gK(r,s)*sqrt(pi/(a+b))*boys(0,a*b/(a+b)*((gQ(p,q,0)-gQ(r,s,0))**2+(gQ(p,q,1)-gQ(r,s,1))**2+(gQ(p,q,2)-gQ(r,s,2))**2))
def gT(p:Nat,q:Nat,r:Nat,s:Nat)->Real:
    return (gP(p,q)+gP(p,q))*(gP(r,s)+gP(r,s))-gP(p,s)*gP(q,r)-gP(p,s)*gP(q,r)
def gF(p:Nat,q:Nat)->Real:
    return sum(gT(p,q,r,r)*gG(p,q,r,r)+sum((gT(p,q,r,s)+gT(p,q,s,r))*gG(p,q,r,s) for s in range(r)) for r in range(78))
assert all(0<ga(p) for p in range(78))
assert all(0<gW(i,i) for i in range(11))
assert EN+sum((gP(p,q)+gP(p,q))*gH(p,q) for p in range(78) for q in range(78))+sum(gF(p,q) for p in range(78) for q in range(78))/2 < -110.0416

assert -158.4482 <= LB
```

The certificate's arrays, by value or by size: ga: 78; gR: 78 × 3; gC: 11 × 78; ww = 0.22287870664050977; bb: 9 × 2 × 3; aa: 9 × 2 × 3; zz = [4.01098198942621, 6.044598525496333, 7.039979439835998, 0.001, 0.001, 0.001, 0.001, 0.001, 0.001]; ee: 9; dd: 9; cc: 9; qq: 72; vv: 72; mesh: 200001; env: 9 × 400001; IX: 9 × 3.

## Proof

Comments that start with `-->` or `/->` are Lean's own output: what is new in the first goal and its hypotheses before the next tactic, apart from very long entries. In them, … is a subterm that hasn't changed since that goal or hypothesis was last shown.

```lean
-- Left out here: 1315 repetitive declarations (Config, unit, unitOf, …, admits_confined).
section
open QM Numerics Finset
noncomputable def RR (n:ℕ) : Space := !₂[NX n 0,NX n 1,NX n 2]
lemma nuc_eq : nuclei = nucleiOf 9 NZ NX := rfl
lemma nsq (x:Space) : ‖x‖^2=x 0^2+x 1^2+x 2^2 := by
  simp [EuclideanSpace.norm_sq_eq,Fin.sum_univ_three]
end

-- Module One
section
open QM Numerics Finset
noncomputable def ch (n t:ℕ) (r:ℝ) := ∑i∈range 3,bb n t i*Real.exp (-aa n t i*r^2)
noncomputable def GG (n t:ℕ) (r:ℝ) := ∑i∈range 3,∑j∈range 3,∑k∈range 4,co n t i j k*(r^k*Real.exp (-AA n t i j*r^2))
noncomputable def orb (n:ℕ) (x:Space) := hydrogenState (zz n) (0,0,0) (x-RR n)*ch n 0 ‖x-RR n‖
lemma eAA (n t i j) (s:ℝ) : Real.exp (-AA n t i j*s)=Real.exp (-aa n t i*s)*Real.exp (-aa n t j*s) := by
  rw [←Real.exp_add,AA]; congr 1; /-> ⊢ -(aa n t i + aa n t j) * s = -aa n t i * s + -aa n t j * s -/ ring
lemma tch {n t} (h:∀i<3,0<aa n t i) : Tempered (fun x=>ch n t ‖x-RR n‖) ∧ Weight (fun x=>1/‖x-RR n‖*GG n t ‖x-RR n‖) := by
  have h0:=h 0 (by omega)
  --> h0 : 0 < aa n t 0
  have h1:=h 1 (by omega)
  --> h1 : 0 < aa n t 1
  have h2:=h 2 (by omega)
  --> h2 : 0 < aa n t 2
  constructor
  --> ⊢ Tempered fun x => ch n t ‖x - RR n‖
  · simp only [ch,sum_range_succ,sum_range_zero]; /-> ⊢ Tempered fun x => 0 + bb n t 0 * Real.exp (-aa n t 0 * ‖x - RR n‖ ^ 2) + bb n t 1 * Real.exp (-aa n t 1 * ‖x - RR n‖ ^ 2) + bb n t 2 * Real.exp (-aa n t 2 * ‖x - RR n‖ ^ 2) -/ fun_prop (disch:=positivity)
  --> ⊢ Weight fun x => 1 / ‖x - RR n‖ * GG n t ‖x - RR n‖
  · have : Tempered (fun x=>GG n t ‖x-RR n‖) := by
      unfold GG
      --> ⊢ Tempered fun x => ∑ i ∈ range 3, ∑ j ∈ range 3, ∑ k ∈ range 4, co n t i j k * (‖x - RR n‖ ^ k * Real.exp (-AA n t i j * ‖x - RR n‖ ^ 2))
      apply Tempered.sum; intro i hi
      --> i : ℕ;  hi : i ∈ range 3  ⊢ Tempered fun x => …
      apply Tempered.sum; intro j hj
      --> j : ℕ;  hj : j ∈ range 3
      --> ⊢ Tempered fun x => ∑ k ∈ range 4, co n t i j k * (‖x - RR n‖ ^ k * Real.exp (-AA n t i j * ‖x - RR n‖ ^ 2))
      have : 0<AA n t i j := add_pos (h i (mem_range.1 hi)) (h j (mem_range.1 hj))
      fun_prop (disch:=positivity)
    exact Weight.mul_slow (by fun_prop) this.slow
lemma hardyPart {n} (h:∀i<3,0<aa n 1 i) {u:Space→ℝ} (hu:Test u) :
    2*∫x,1/‖x-RR n‖*GG n 1 ‖x-RR n‖*u x^2 ≤ ∫x,ch n 1 ‖x-RR n‖^2*gradSq u x := by
  obtain ⟨t,w⟩ := tch h
  --> t : Tempered fun x => ch n 1 ‖x - RR n‖;  w : Weight fun x => 1 / ‖x - RR n‖ * GG n 1 ‖x - RR n‖
  have h0:=h 0 (by omega)
  --> h0 : 0 < aa n 1 0
  have h1:=h 1 (by omega)
  --> h1 : 0 < aa n 1 1
  have h2:=h 2 (by omega)
  --> h2 : 0 < aa n 1 2
  let d (r:ℝ) := ∑i∈range 3,bb n 1 i*(Real.exp (-aa n 1 i*r^2)*(-aa n 1 i*(2*r)))
  have D (r) : HasDerivAt (ch n 1) (d r) r :=
    HasDerivAt.fun_sum fun i _ => (((show HasDerivAt (fun r:ℝ=>r^2) (2*r) r by simpa using hasDerivAt_pow 2 r).const_mul _).exp).const_mul _
  have E (r) : HasDerivAt (fun r=>ch n 1 r*ch n 1 r*(ee n+dd n*r)) ((d r*ch n 1 r+ch n 1 r*d r)*(ee n+dd n*r)+ch n 1 r*ch n 1 r*(dd n*1)) r :=
    ((D r).mul (D r)).mul (((hasDerivAt_id r).const_mul _).const_add _)
  have := barta_radial (C:=∅) (w:=fun x=>ch n 1 ‖x-RR n‖^2) (V:=fun x=>2*(1/‖x-RR n‖*GG n 1 ‖x-RR n‖)) hu (RR n) (by simp)
    (fun r _=>(E r).continuousAt.continuousWithinAt) (fun r _ _=>E r) ?_ ?_ ?_ (w.const_mul _) ?_
  --> this : ∫ (x : Space), 2 * (1 / ‖x - RR n‖ * GG n 1 ‖x - RR n‖) * u x ^ 2 ≤ ∫ (x : Space), ch n 1 ‖x - RR n‖ ^ 2 * gradSq u x
  · simpa only [mul_assoc,integral_const_mul] using this
  --> ⊢ Weight fun x => ch n 1 ‖x - RR n‖ * ch n 1 ‖x - RR n‖ * (ee n + dd n * ‖x - RR n‖) / ‖x - RR n‖
  iterate 3 (simp only [d,ch,sum_range_succ,sum_range_zero]; fun_prop (disch:=positivity))
  --> ⊢ ∀ (x : Space), ∀ r > 0, ‖x - RR n‖ = r → 0 ≤ ch n 1 ‖x - RR n‖ ^ 2 ∧ (ch n 1 ‖x - RR n‖ ^ 2 = 0 → ch n 1 r * ch n 1 r * (ee n + dd n * r) = 0) ∧ 2 * (1 / ‖x - RR n‖ * GG n 1 ‖x - RR n‖) ≤ (d r * ch n 1 r + ch n 1 r * d r) * (ee n + dd n * r) + ch n 1 r * ch n 1 r * (dd n * 1) + 2 * (ch n 1 r * ch n 1 r * (ee n + dd n * r)) / r - (ch n 1 r * ch n 1 r * (ee n + dd n * r)) ^ 2 / ch n 1 ‖x - RR n‖ ^ 2
  intro x r hr e
  --> x : Space;  r : ℝ;  hr : r > 0;  e : ‖x - RR n‖ = r
  simp only [e]
  --> ⊢ 0 ≤ ch n 1 r ^ 2 ∧ (ch n 1 r ^ 2 = 0 → …) ∧ 2 * (1 / r * GG n 1 r) ≤ … - … / ch n 1 r ^ 2
  refine ⟨sq_nonneg _,fun h=>by simp_all,?_⟩
  --> ⊢ 2 * (1 / r * GG n 1 r) ≤ (d r * ch n 1 r + ch n 1 r * d r) * (ee n + dd n * r) + ch n 1 r * ch n 1 r * (dd n * 1) + 2 * (ch n 1 r * ch n 1 r * (ee n + dd n * r)) / r - (ch n 1 r * ch n 1 r * (ee n + dd n * r)) ^ 2 / ch n 1 r ^ 2
  have k (a b:ℝ) : (a*a*b)^2/a^2=a^2*b^2 := by
    by_cases h:a=0
    --> h : a = 0
    · simp [h]
    --> h : ¬a = 0
    · field_simp
  rw [k]
  --> ⊢ 2 * (1 / r * GG n 1 r) ≤ … - ch n 1 r ^ 2 * (ee n + dd n * r) ^ 2
  apply le_of_eq
  --> ⊢ 2 * (1 / r * GG n 1 r) = …
  simp only [GG,eAA]
  --> ⊢ 2 * (1 / r * ∑ x ∈ range 3, ∑ x_1 ∈ range 3, ∑ x_2 ∈ range 4, co n 1 x x_1 x_2 * (r ^ x_2 * (Real.exp (-aa n 1 x * r ^ 2) * Real.exp (-aa n 1 x_1 * r ^ 2)))) = …
  simp [d,ch,sum_range_succ,co,AA]
  field_simp
  ring
lemma shellPart {n} (h:∀i<3,0<aa n 0 i) (hz:0<zz n) {u:Space→ℝ} (hu:Test u) :
    2*∫x,1/‖x-RR n‖*GG n 0 ‖x-RR n‖*u x^2 ≤ (∫x,ch n 0 ‖x-RR n‖^2*gradSq u x)+2*(3*zz n^2/8*(∫x,orb n x*u x)^2) := by
  obtain ⟨f,hf⟩ : ∃f:Space→ℝ,f=fun x=>ch n 0 ‖x-RR n‖ := ⟨_,rfl⟩
  have ef (x) : ch n 0 ‖x-RR n‖=f x := by rw [hf]
  have h0:=h 0 (by omega)
  --> h0 : 0 < aa n 0 0
  have h1:=h 1 (by omega)
  --> h1 : 0 < aa n 0 1
  have h2:=h 2 (by omega)
  --> h2 : 0 < aa n 0 2
  obtain ⟨g,hg⟩ : ∃g:ℕ→Space→ℝ,g=fun i=>gto (aa n 0 i) (RR n) (fun _=>0) := ⟨_,rfl⟩
  --> g : ℕ → Space → ℝ;  hg : g = fun i => gto (aa n 0 i) (RR n) fun x => 0
  have sg (i) : ContDiff ℝ (⊤:ℕ∞) (g i) := by simp only [hg]; /-> ⊢ ContDiff ℝ (↑⊤) (gto (aa n 0 i) (RR n) fun x => 0) -/ fun_prop
  have fg : f=fun x=>∑i∈range 3,bb n 0 i*g i x := by simp [hf,hg,gto,ch]
  have sf : ContDiff ℝ (⊤:ℕ∞) f := by rw [fg]; /-> ⊢ ContDiff ℝ ↑⊤ fun x => ∑ i ∈ range 3, bb n 0 i * g i x -/ fun_prop
  have tf : Tempered f := hf ▸ (tch h).1
  have lin (g:ℕ→Space→ℝ) (hg:∀i,Differentiable ℝ (g i)) (v) : pd v (fun x=>∑i∈range 3,bb n 0 i*g i x)=fun x=>∑i∈range 3,bb n 0 i*pd v (g i) x := by
    ext x
    --> x : Space
    --> ⊢ pd v (fun x => ∑ i ∈ range 3, bb n 0 i * g i x) x = ∑ i ∈ range 3, bb n 0 i * pd v (g i) x
    simp (disch:=fun_prop) only [sum_range_succ,sum_range_zero,zero_add,pd_add,pd_const_mul]
  have d2 (k) : pd (unit k) (pd (unit k) f)=fun x=>∑i∈range 3,bb n 0 i*pd (unit k) (pd (unit k) (g i)) x := by
    rw [fg,lin g (fun i=>(sg i).differentiable (by simp)),lin]
    --> ⊢ ∀ (i : ℕ), Differentiable ℝ (pd (unit k) (g i))
    intro i; simp only [hg,pd_gto]; /-> i : ℕ  ⊢ Differentiable ℝ fun x => ↑0 * gto (aa n 0 i) (RR n) (Function.update (fun x => 0) k (0 - 1)) x - 2 * aa n 0 i * gto (aa n 0 i) (RR n) (Function.update (fun x => 0) k (0 + 1)) x -/ fun_prop
  have t2 (k) : Trial (pd (unit k) (pd (unit k) f)) := by
    have (i) (hi:0<aa n 0 i) : Trial (pd (unit k) (pd (unit k) (g i))) := by
      change Trial fun x=>pd _ _ x
      --> ⊢ Trial fun x => pd (unit k) (pd (unit k) (g i)) x
      simp (disch:=fun_prop) only [hg,pd_gto,pd_sub,pd_const_mul]
      fun_prop (disch:=assumption)
    have a:=this 0 h0
    --> a : Trial (pd (unit k) (pd (unit k) (g 0)))
    have b:=this 1 h1
    --> b : Trial (pd (unit k) (pd (unit k) (g 1)))
    have c:=this 2 h2
    --> c : Trial (pd (unit k) (pd (unit k) (g 2)))
    simp only [d2,sum_range_succ,sum_range_zero,zero_add]; /-> ⊢ Trial fun x => bb n 0 0 * pd (unit k) (pd (unit k) (g 0)) x + bb n 0 1 * pd (unit k) (pd (unit k) (g 1)) x + bb n 0 2 * pd (unit k) (pd (unit k) (g 2)) x -/ fun_prop
  have L (x) : lap f x=∑i∈range 3,bb n 0 i*lap (g i) x := by
    simp only [lap,d2,mul_sum]; /-> ⊢ ∑ x_1, ∑ i ∈ range 3, bb n 0 i * pd (unit x_1) (pd (unit x_1) (g i)) x = ∑ i ∈ range 3, ∑ i_1, bb n 0 i * pd (unit i_1) (pd (unit i_1) (g i)) x -/ exact sum_comm
  have tu : Test fun x=>f x*u x := by fun_prop
  have H := hydrogen_gap hz (RR n) tu
  --> H : (-zz n ^ 2 / 8 * ∫ (x : Space), (f x * u x) ^ 2) - 3 * zz n ^ 5 / (8 * Real.pi) * (∫ (x : Space), Real.exp (-zz n * ‖x - RR n‖) * (f x * u x)) ^ 2 ≤ form₁ (fun x => -zz n / ‖x - RR n‖) (fun x => f x * u x) fun x => f x * u x
  rw [form₁_self (by fun_prop) tu.trial] at H
  --> H : … ≤ (∫ (x : Space), gradSq (fun x => f x * u x) x) / 2 + ∫ (x : Space), -zz n / ‖x - RR n‖ * (f x * u x) ^ 2
  have K : ∫x,gradSq (fun x=>f x*u x) x=(∫x,f x^2*gradSq u x)-∫x,f x*lap f x*u x^2 := by
    simp only [gradSq,lap,mul_sum,sum_mul]
    --> ⊢ ∫ (x : Space), ∑ k, pd (unit k) (fun x => f x * u x) x ^ 2 = (∫ (x : Space), ∑ i, f x ^ 2 * pd (unit i) u x ^ 2) - ∫ (x : Space), ∑ i, f x * pd (unit i) (pd (unit i) f) x * u x ^ 2
    rw [integral_finsetSum,integral_finsetSum,integral_finsetSum]
    --> ⊢ ∑ i, ∫ (a : Space), pd (unit i) (fun x => f x * u x) a ^ 2 = (∑ i, ∫ (a : Space), f a ^ 2 * pd (unit i) u a ^ 2) - ∑ i, ∫ (a : Space), f a * pd (unit i) (pd (unit i) f) a * u a ^ 2
    · simp only [integral_pd_mul_sq sf hu,sum_sub_distrib]
    --> ⊢ ∀ i ∈ univ, Integrable (fun x => f x * pd (unit i) (pd (unit i) f) x * u x ^ 2) volume
    all_goals (intro k _; have := t2 k; fun_prop)
  have tl : Trial (lap f) := by unfold lap; apply Trial.sum; intro k _; /-> k : Fin 3;  a✝ : k ∈ univ  ⊢ Trial (pd (unit k) (pd (unit k) f)) -/ exact t2 k
  have P : ∫x,1/‖x-RR n‖*GG n 0 ‖x-RR n‖*u x^2=∫x,(1/2*(f x*lap f x*u x^2)-zz n^2/8*(f x*u x)^2- -zz n/‖x-RR n‖*(f x*u x)^2) := by
    apply integral_congr_ae
    --> ⊢ (fun a => 1 / ‖a - RR n‖ * GG n 0 ‖a - RR n‖ * u a ^ 2) =ᵐ[volume] fun a => 1 / 2 * (f a * lap f a * u a ^ 2) - zz n ^ 2 / 8 * (f a * u a) ^ 2 - -zz n / ‖a - RR n‖ * (f a * u a) ^ 2
    filter_upwards [volume.ae_ne (RR n)] with x hx
    --> x : Space;  hx : x ≠ RR n
    --> ⊢ 1 / ‖x - RR n‖ * GG n 0 ‖x - RR n‖ * u x ^ 2 = 1 / 2 * (f x * lap f x * u x ^ 2) - zz n ^ 2 / 8 * (f x * u x) ^ 2 - -zz n / ‖x - RR n‖ * (f x * u x) ^ 2
    have : ‖x-RR n‖≠0 := by simpa [sub_eq_zero] using hx
    have l (i) : lap (g i) x=(4*aa n 0 i^2*‖x-RR n‖^2-6*aa n 0 i)*Real.exp (-aa n 0 i*‖x-RR n‖^2) := by
      simp only [hg,lap_gto]
      --> ⊢ ∑ k, (↑0 * (↑0 - 1) * gto (aa n 0 i) (RR n) (Function.update (fun x => 0) k (0 - 2)) x - 2 * aa n 0 i * (2 * ↑0 + 1) * gto (aa n 0 i) (RR n) (fun x => 0) x + 4 * aa n 0 i ^ 2 * gto (aa n 0 i) (RR n) (Function.update (fun x => 0) k (0 + 2)) x) = …
      simp [gto,Fin.sum_univ_three,Fin.prod_univ_three,nsq]; ring
    simp only [L,l,←ef,GG,eAA]
    simp [ch,sum_range_succ,co]
    field_simp
    ring
  rw [integral_sub (by fun_prop) (by fun_prop),integral_sub (by fun_prop) (by fun_prop),integral_const_mul,integral_const_mul] at P
  --> P : … = ((1 / 2 * ∫ (a : Space), f a * lap f a * u a ^ 2) - zz n ^ 2 / 8 * ∫ (a : Space), (f a * u a) ^ 2) - ∫ (a : Space), -zz n / ‖a - RR n‖ * (f a * u a) ^ 2
  have O : (∫x,orb n x*u x)^2=zz n^3/Real.pi*(∫x,Real.exp (-zz n*‖x-RR n‖)*(f x*u x))^2 := by
    simp only [orb,ef,hydrogenState_zero hz,mul_assoc,integral_const_mul]
    --> ⊢ (√(zz n ^ 3 / Real.pi) * ∫ (a : Space), Real.exp (-zz n * ‖a - RR n‖) * (f a * u a)) ^ 2 = …
    rw [mul_pow,Real.sq_sqrt (by positivity)]
  simp only [ef]
  --> ⊢ … ≤ (∫ (x : Space), f x ^ 2 * gradSq u x) + …
  rw [P,O]; rw [K] at H
  --> H : … ≤ ((∫ (x : Space), f x ^ 2 * gradSq u x) - ∫ (x : Space), f x * lap f x * u x ^ 2) / 2 + …
  --> ⊢ 2 * (((1 / 2 * ∫ (a : Space), f a * lap f a * u a ^ 2) - zz n ^ 2 / 8 * ∫ (a : Space), (f a * u a) ^ 2) - ∫ (a : Space), -zz n / ‖a - RR n‖ * (f a * u a) ^ 2) ≤ … + 2 * (3 * zz n ^ 2 / 8 * (zz n ^ 3 / Real.pi * (∫ (x : Space), Real.exp (-zz n * ‖x - RR n‖) * (f x * u x)) ^ 2))
  linear_combination 2*H
lemma orbOK {n} (h:∀i<3,0<aa n 0 i) (hz:0<zz n) (b:∀x,ch n 0 ‖x-RR n‖^2≤1) : Rapid (orb n) ∧ ∫x,orb n x^2≤1 := by
  have m : (0,0,0)∈hydrogenShells 1 := by decide
  have o := hydrogenState_orthonormal hz m m
  --> o : ∫ (x : Space), hydrogenState (zz n) (0, 0, 0) x * hydrogenState (zz n) (0, 0, 0) x = if (0, 0, 0) = (0, 0, 0) then 1 else 0
  rw [if_pos rfl,←integral_sub_right_eq_self _ (RR n)] at o
  --> o : ∫ (x : Space), hydrogenState (zz n) (0, 0, 0) (x - RR n) * hydrogenState (zz n) (0, 0, 0) (x - RR n) ∂volume = 1
  have t : Trial fun x=>hydrogenState (zz n) (0,0,0) (x-RR n) := by
    simp only [hydrogenState_zero hz]; /-> ⊢ Trial fun x => √(zz n ^ 3 / Real.pi) * Real.exp (-zz n * ‖x - RR n‖) -/ fun_prop (disch:=positivity)
  refine ⟨(t.mul_tempered (tch h).1).rapid,le_trans ?_ o.le⟩
  --> ⊢ ∫ (x : Space), orb n x ^ 2 ≤ ∫ (x : Space), hydrogenState (zz n) (0, 0, 0) (x - RR n) * hydrogenState (zz n) (0, 0, 0) (x - RR n) ∂volume
  refine integral_mono_of_nonneg (.of_forall fun _=>sq_nonneg _) (integrable_of_integral_eq_one o) (.of_forall fun x=>?_)
  --> x : Space  ⊢ (fun x => orb n x ^ 2) x ≤ (fun x => …) x
  simp only [orb]
  --> ⊢ (… * ch n 0 ‖x - RR n‖) ^ 2 ≤ … * hydrogenState (zz n) (0, 0, 0) (x - RR n)
  nlinarith [b x,sq_nonneg (hydrogenState (zz n) (0,0,0) (x-RR n))]
end

-- Module Low
def Low.Facts : Prop :=
  (∀ «n» : ℕ, «n» < (9 : ℕ) → (∀ «t» : ℕ, «t» < (2 : ℕ) → (∀ «i» : ℕ, «i» < (3 : ℕ) → (((0 : ℝ) < (Numerics.«aa» «n» «t» «i»)) ∧ ((1 : ℝ) ≤ ((Numerics.«aa» «n» «t» «i») * (1000 : ℝ))))))) ∧
  (∀ «n» : ℕ, «n» < (9 : ℕ) → ((0 : ℝ) < (Numerics.«zz» «n»))) ∧
  ((0 : ℝ) < … (the rest restates the numerics in Lean)
section
open QM Numerics Finset
lemma mnm (c:ℝ) {l x h:ℝ} (a:l ≤ x) (b:x ≤ h) : min (c*l) (c*h) ≤ c*x ∧ c*x ≤ max (c*l) (c*h) := by
  rcases le_total 0 c with k|k
  · exact ⟨min_le_of_left_le (by nlinarith),le_max_of_le_right (by nlinarith)⟩
  · exact ⟨min_le_of_right_le (by nlinarith),le_max_of_le_left (by nlinarith)⟩
lemma sle {n} {f g:ℕ → ℝ} (h:∀i<n,f i ≤ g i) : ∑i∈range n,f i ≤ ∑i∈range n,g i := sum_le_sum fun i hi=>h i (mem_range.1 hi)
lemma exl {a s t:ℝ} (h:1/500 ≤ a) (k:s ≤ t) : Real.exp (-a*t) ≤ Real.exp (-a*s) := Real.exp_le_exp.2 (by nlinarith)
lemma Apos (h:Low.Facts) {n t i j} (hn:n<9) (ht:t<2) (hi:i<3) (hj:j<3) : 1/500 ≤ AA n t i j := by
  unfold AA; /-> ⊢ 1 / 500 ≤ aa n t i + aa n t j -/ linarith [(h.1 n hn t ht i hi).2,(h.1 n hn t ht j hj).2]
lemma envOK (h:Low.Facts) {n} (hn:n<9) (r:ℝ) (k:ℕ) (hk:k ≤ 400000) : (k:ℝ)/10000 ≤ r^2  →  (∑t∈range 2,ch n t r^2)*100000 ≤ env n k := by
  have ⟨_,_,_,_,p,m,_⟩ := h
  --> left✝³ : ∀ n < 9, ∀ t < 2, ∀ i < 3, 0 < aa n t i ∧ 1 ≤ aa n t i * 1000;  left✝² : ∀ n < 9, 0 < zz n
  --> left✝¹ : 0 < ww;  left✝ : ∀ a < 72, 0 < vv a;  p : ∀ n < 9, ∀ k < 400001, Pu n k * 100000 ≤ ↑(env n k)
  --> m : ∀ n < 9, ∀ k < 400000, env n (k + 1) ≤ env n k
  --> right✝ : ∑ n ∈ range 9, env n 400000 ≤ 100000 ∧ bad 15 0 0 0 = 0 ∧ (mesh 0 = 0 ∧ mesh 200000 = 100000000) ∧ (∀ n < 9, ∀ i < 200000, 0 ≤ mesh i ∧ NZ n ≤ cell n (mesh i) (mesh (i + 1))) ∧ (∀ n < 9, 0 ≤ cc n ∧ NZ n ≤ ∑ t ∈ range 2, ∑ i ∈ range 3, ∑ j ∈ range 3, ∑ k ∈ range 4, -|co n t i j k| / 1000000 + ∑ i ∈ range 8, -|qq (n * 8 + i)| + cc n * 100000000) ∧ True
  have B (k:ℕ) (hk:k ≤ 400000) (a:(k:ℝ)/10000 ≤ r^2) (b:k<400000 → r^2 ≤ ((k:ℝ)+1)/10000) : (∑t∈range 2,ch n t r^2)*100000 ≤ env n k := by
    refine le_trans (mul_le_mul_of_nonneg_right (sle fun t ht=>?_) (by norm_num)) (p n hn k (by omega))
    --> t : ℕ;  ht : t < 2
    --> ⊢ ch n t r ^ 2 ≤ ∑ i ∈ range 3, ∑ j ∈ range 3, max (bb n t i * bb n t j * if k < 400000 then Real.exp (-AA n t i j * ((↑k + 1) / 10000)) else 0) (bb n t i * bb n t j * Real.exp (-AA n t i j * (↑k / 10000)))
    rw [sq,ch,sum_mul_sum]
    --> ⊢ ∑ i ∈ range 3, ∑ j ∈ range 3, bb n t i * Real.exp (-aa n t i * r ^ 2) * (bb n t j * Real.exp (-aa n t j * r ^ 2)) ≤ …
    refine sle fun i hi=>sle fun j hj=>?_
    --> i : ℕ;  hi : i < 3;  j : ℕ;  hj : j < 3
    --> ⊢ bb n t i * Real.exp (-aa n t i * r ^ 2) * (bb n t j * Real.exp (-aa n t j * r ^ 2)) ≤ max (bb n t i * bb n t j * if k < 400000 then Real.exp (-AA n t i j * ((↑k + 1) / 10000)) else 0) (bb n t i * bb n t j * Real.exp (-AA n t i j * (↑k / 10000)))
    have A:=Apos h hn ht hi hj
    --> A : 1 / 500 ≤ AA n t i j
    rw [mul_mul_mul_comm,←eAA]
    --> ⊢ bb n t i * bb n t j * Real.exp (-AA n t i j * r ^ 2) ≤ …
    refine (mnm _ ?_ (exl A a)).2
    --> ⊢ (if k < 400000 then Real.exp (-AA n t i j * ((↑k + 1) / 10000)) else 0) ≤ Real.exp (-AA n t i j * r ^ 2)
    split_ifs with c
    --> c : k < 400000  ⊢ Real.exp (-AA n t i j * ((↑k + 1) / 10000)) ≤ Real.exp (-AA n t i j * r ^ 2)
    exacts [exl A (b c),Real.exp_nonneg _]
  induction hk using Nat.decreasingInduction with
  --> ⊢ ↑400000 / 10000 ≤ r ^ 2 → (∑ t ∈ range 2, ch n t r ^ 2) * 100000 ≤ ↑(env n 400000)
  | self => exact fun a=>B _ le_rfl a (by omega)
  | of_succ k hk ih =>
    --> hk : k < 400000
    --> ih : ↑(k + 1) / 10000 ≤ r ^ 2 → (∑ t ∈ range 2, ch n t r ^ 2) * 100000 ≤ ↑(env n (k + 1))
    intro a
    --> a : ↑k / 10000 ≤ r ^ 2
    rcases le_total (r^2) (((k:ℝ)+1)/10000) with c|c
    --> c : r ^ 2 ≤ (↑k + 1) / 10000
    · exact B k hk.le a fun _=>c
    --> c : (↑k + 1) / 10000 ≤ r ^ 2
    · exact (ih (by simpa using c)).trans (by exact_mod_cast m n hn k hk)
lemma ixe {n} (hn:n<9) (k:Fin 3) : (IX n k:ℝ)=RR n k*1000+16384 ∧ |RR n k| ≤ 6 := by
  interval_cases n <;> fin_cases k <;> norm_num [IX,RR,NX,abs_le]
def Ins (p:ℝ) (x w:ℕ) : Prop := (x:ℝ) ≤ p*1000+16384 ∧ p*1000+16384 ≤ x+w
lemma dsOK {p q:ℝ} {c x w:ℕ} (e:(c:ℝ)=q*1000+16384) (h:Ins p x w) : (ds c x w:ℝ) ≤ (p-q)^2*1000000 := by
  obtain ⟨a,b⟩:=h
  --> a : ↑x ≤ p * 1000 + 16384;  b : p * 1000 + 16384 ≤ ↑x + ↑w
  unfold ds
  --> ⊢ ↑(if c ≤ x then (x - c) ^ 2 else (c - (x + w)) ^ 2) ≤ (p - q) ^ 2 * 1000000
  split_ifs with k
  --> k : c ≤ x  ⊢ ↑((x - c) ^ 2) ≤ (p - q) ^ 2 * 1000000
  · push_cast [k]; have : (c:ℝ) ≤ x := by exact_mod_cast k
    --> ⊢ (↑x - ↑c) ^ 2 ≤ (p - q) ^ 2 * 1000000
    nlinarith
  --> k : ¬c ≤ x  ⊢ ↑((c - (x + w)) ^ 2) ≤ (p - q) ^ 2 * 1000000
  · rcases le_total c (x+w) with k|k
    --> k : c ≤ x + w
    · simp [Nat.sub_eq_zero_of_le k,sq_nonneg]
    --> k : x + w ≤ c
    · push_cast [k]; have : (x:ℝ)+w ≤ c := by exact_mod_cast k
      --> ⊢ (↑c - (↑x + ↑w)) ^ 2 ≤ (p - q) ^ 2 * 1000000
      nlinarith
lemma halve {p x d} (h:Ins p x (2^(d+1))) : ∃i∈range 2,Ins p (x+i*2^d) (2^d) := by
  unfold Ins at *
  --> h : ↑x ≤ p * 1000 + 16384 ∧ p * 1000 + 16384 ≤ ↑x + ↑(2 ^ (d + 1))
  --> ⊢ ∃ i ∈ range 2, ↑(x + i * 2 ^ d) ≤ p * 1000 + 16384 ∧ p * 1000 + 16384 ≤ ↑(x + i * 2 ^ d) + ↑(2 ^ d)
  push_cast [pow_succ] at *
  --> h : ↑x ≤ p * 1000 + 16384 ∧ p * 1000 + 16384 ≤ ↑x + 2 ^ d * 2
  --> ⊢ ∃ i ∈ range 2, ↑x + ↑i * 2 ^ d ≤ p * 1000 + 16384 ∧ p * 1000 + 16384 ≤ ↑x + ↑i * 2 ^ d + 2 ^ d
  rcases le_total (p*1000+16384) (x+2^d) with k|k
  --> k : p * 1000 + 16384 ≤ ↑x + 2 ^ d
  · exact ⟨0,by simp,by simpa using h.1,by simpa using k⟩
  --> k : ↑x + 2 ^ d ≤ p * 1000 + 16384
  · exact ⟨1,by simp,by simpa using k,by push_cast; /-> ⊢ p * 1000 + 16384 ≤ ↑x + 1 * 2 ^ d + 2 ^ d -/ linarith [h.2]⟩
lemma part (h:Low.Facts) (p:Space) : ∑n∈range 9,∑t∈range 2,ch n t ‖p-RR n‖^2 ≤ 1 := by
  have ⟨_,_,_,_,_,_,far,b0,_⟩ := h
  --> left✝⁵ : ∀ n < 9, ∀ t < 2, ∀ i < 3, 0 < aa n t i ∧ 1 ≤ aa n t i * 1000;  left✝⁴ : ∀ n < 9, 0 < zz n
  --> left✝³ : 0 < ww;  left✝² : ∀ a < 72, 0 < vv a
  --> left✝¹ : ∀ n < 9, ∀ k < 400001, Pu n k * 100000 ≤ ↑(env n k)
  --> left✝ : ∀ n < 9, ∀ k < 400000, env n (k + 1) ≤ env n k;  far : ∑ n ∈ range 9, env n 400000 ≤ 100000
  --> b0 : bad 15 0 0 0 = 0
  --> right✝ : (mesh 0 = 0 ∧ mesh 200000 = 100000000) ∧ (∀ n < 9, ∀ i < 200000, 0 ≤ mesh i ∧ NZ n ≤ cell n (mesh i) (mesh (i + 1))) ∧ (∀ n < 9, 0 ≤ cc n ∧ NZ n ≤ ∑ t ∈ range 2, ∑ i ∈ range 3, ∑ j ∈ range 3, ∑ k ∈ range 4, -|co n t i j k| / 1000000 + ∑ i ∈ range 8, -|qq (n * 8 + i)| + cc n * 100000000) ∧ True
  by_contra no
  --> no : ¬∑ n ∈ range 9, ∑ t ∈ range 2, ch n t ‖p - RR n‖ ^ 2 ≤ 1  ⊢ False
  have A (k:ℕ → ℕ) (a:∀n<9,k n ≤ 400000 ∧ (k n:ℝ)/10000 ≤ ‖p-RR n‖^2) (b:∑n∈range 9,env n (k n) ≤ 100000) : False := by
    have := sle fun n hn=>envOK h hn _ _ (a n hn).1 (a n hn).2
    --> this : ∑ i ∈ range 9, (∑ t ∈ range 2, ch i t ‖p - RR i‖ ^ 2) * 100000 ≤ ∑ i ∈ range 9, ↑(env i (k i))
    rw [←sum_mul] at this
    --> this : (∑ i ∈ range 9, ∑ t ∈ range 2, ch i t ‖p - RR i‖ ^ 2) * 100000 ≤ ∑ i ∈ range 9, ↑(env i (k i))
    have c : ∑n∈range 9,(env n (k n):ℝ) ≤ 100000 := by exact_mod_cast b
    exact no (by linarith)
  have B {x y z w} (a:Ins (p 0) x w) (b:Ins (p 1) y w) (c:Ins (p 2) z w) : ¬bx x y z w ≤ 100000 := by
    refine A _ fun n hn=>⟨min_le_left _ _,?_⟩
    --> n : ℕ;  hn : n < 9
    --> ⊢ ↑(min 400000 ((ds (IX n 0) x w + ds (IX n 1) y w + ds (IX n 2) z w) / 100)) / 10000 ≤ ‖p - RR n‖ ^ 2
    have a:=dsOK (c:=IX n 0) (ixe hn 0).1 a
    --> a : ↑(ds (IX n 0) x w) ≤ (p.ofLp 0 - (RR n).ofLp 0) ^ 2 * 1000000
    have b:=dsOK (c:=IX n 1) (ixe hn 1).1 b
    --> b : ↑(ds (IX n 1) y w) ≤ (p.ofLp 1 - (RR n).ofLp 1) ^ 2 * 1000000
    have c:=dsOK (c:=IX n 2) (ixe hn 2).1 c
    --> c : ↑(ds (IX n 2) z w) ≤ (p.ofLp 2 - (RR n).ofLp 2) ^ 2 * 1000000
    have k (m:ℕ) : ((min 400000 (m/100):ℕ):ℝ)*100 ≤ m := by
      have e : min 400000 (m/100) ≤ m/100 := min_le_right _ _
      generalize min 400000 (m/100)=j at e ⊢
      --> j : ℕ;  e : j ≤ m / 100  ⊢ ↑j * 100 ≤ ↑m
      exact_mod_cast (Nat.le_div_iff_mul_le (by norm_num)).1 e
    have k:=k (ds (IX n 0) x w+ds (IX n 1) y w+ds (IX n 2) z w)
    --> k : ↑(min 400000 ((ds (IX n 0) x w + ds (IX n 1) y w + ds (IX n 2) z w) / 100)) * 100 ≤ ↑(ds (IX n 0) x w + ds (IX n 1) y w + ds (IX n 2) z w)
    simp only [Nat.cast_add] at k
    --> k : … ≤ ↑(ds (IX n 0) x w) + ↑(ds (IX n 1) y w) + ↑(ds (IX n 2) z w)
    simp only [nsq,PiLp.sub_apply]; /-> ⊢ … ≤ (p.ofLp 0 - (RR n).ofLp 0) ^ 2 + (p.ofLp 1 - (RR n).ofLp 1) ^ 2 + (p.ofLp 2 - (RR n).ofLp 2) ^ 2 -/ linarith
  have C (d) : ∀x y z,Ins (p 0) x (2^d) → Ins (p 1) y (2^d) → Ins (p 2) z (2^d) → bad d x y z≠0 := by
    induction d with
    --> ⊢ ∀ (x y z : ℕ), Ins (p.ofLp 0) x (2 ^ 0) → Ins (p.ofLp 1) y (2 ^ 0) → Ins (p.ofLp 2) z (2 ^ 0) → bad 0 x y z ≠ 0
    | zero => intro x y z a b c; rw [bad,if_neg (B a b c)]; /-> x y z : ℕ;  a : Ins (p.ofLp 0) x (2 ^ 0);  b : Ins (p.ofLp 1) y (2 ^ 0);  c : Ins (p.ofLp 2) z (2 ^ 0)  ⊢ (if 0 = 0 then 1 else ∑ i ∈ range 2, ∑ j ∈ range 2, ∑ k ∈ range 2, bad (0 - 1) (x + i * 2 ^ (0 - 1)) (y + j * 2 ^ (0 - 1)) (z + k * 2 ^ (0 - 1))) ≠ 0 -/ simp
    | succ d ih =>
      --> ih : ∀ (x y z : ℕ), Ins (p.ofLp 0) x (2 ^ d) → Ins (p.ofLp 1) y (2 ^ d) → Ins (p.ofLp 2) z (2 ^ d) → bad d x y z ≠ 0
      --> ⊢ ∀ (x y z : ℕ), Ins (p.ofLp 0) x (2 ^ (d + 1)) → Ins (p.ofLp 1) y (2 ^ (d + 1)) → Ins (p.ofLp 2) z (2 ^ (d + 1)) → bad (d + 1) x y z ≠ 0
      intro x y z a b c e
      --> x y z : ℕ;  a : Ins (p.ofLp 0) x (2 ^ (d + 1));  b : Ins (p.ofLp 1) y (2 ^ (d + 1))
      --> c : Ins (p.ofLp 2) z (2 ^ (d + 1));  e : bad (d + 1) x y z = 0  ⊢ False
      rw [bad,if_neg (B a b c)] at e
      --> e : (if d + 1 = 0 then 1 else ∑ i ∈ range 2, ∑ j ∈ range 2, ∑ k ∈ range 2, bad (d + 1 - 1) (x + i * 2 ^ (d + 1 - 1)) (y + j * 2 ^ (d + 1 - 1)) (z + k * 2 ^ (d + 1 - 1))) = 0
      simp only [Nat.succ_ne_zero,if_false,dite_false,Nat.add_sub_cancel,sum_eq_zero_iff] at e
      --> e : ∀ i ∈ range 2, ∀ i_1 ∈ range 2, ∀ i_2 ∈ range 2, bad d (x + i * 2 ^ d) (y + i_1 * 2 ^ d) (z + i_2 * 2 ^ d) = 0
      obtain ⟨i,hi,a⟩:=halve a
      --> i : ℕ;  hi : i ∈ range 2;  a : Ins (p.ofLp 0) (x + i * 2 ^ d) (2 ^ d)
      obtain ⟨j,hj,b⟩:=halve b
      --> j : ℕ;  hj : j ∈ range 2;  b : Ins (p.ofLp 1) (y + j * 2 ^ d) (2 ^ d)
      obtain ⟨k,hk,c⟩:=halve c
      --> k : ℕ;  hk : k ∈ range 2;  c : Ins (p.ofLp 2) (z + k * 2 ^ d) (2 ^ d)
      first | exact ih _ _ _ a b c (e i hi j hj k hk) | exact ih _ _ _ a b c (e ⟨i,mem_range.1 hi⟩ (mem_univ _) ⟨j,mem_range.1 hj⟩ (mem_univ _) ⟨k,mem_range.1 hk⟩ (mem_univ _))
  by_cases I:∀k,|p k| ≤ 16
  --> I : ∀ (k : Fin 3), |p.ofLp k| ≤ 16
  · have J (k) : Ins (p k) 0 (2^15) := by
      have := abs_le.1 (I k)
      --> this : -16 ≤ p.ofLp k ∧ p.ofLp k ≤ 16
      constructor <;> push_cast <;> linarith [this.1,this.2]
    exact C 15 0 0 0 (J 0) (J 1) (J 2) b0
  --> I : ¬∀ (k : Fin 3), |p.ofLp k| ≤ 16
  · obtain ⟨k,hk⟩:=not_forall.1 I
    --> k : Fin 3;  hk : ¬|p.ofLp k| ≤ 16
    refine A (fun _=>400000) (fun n hn=>⟨le_rfl,?_⟩) far
    --> n : ℕ;  hn : n < 9  ⊢ ↑400000 / 10000 ≤ ‖p - RR n‖ ^ 2
    have a : |p k-RR n k| ≤ ‖p-RR n‖ := PiLp.norm_apply_le (p-RR n) k
    have : 10 ≤ ‖p-RR n‖ := by linarith [(ixe hn k).2,abs_sub_abs_le_abs_sub (p k) (RR n k),not_le.1 hk]
    push_cast; /-> ⊢ 400000 / 10000 ≤ ‖p - RR n‖ ^ 2 -/ nlinarith only [this]
lemma sofe (m r) : sof m r=softCoulomb m r := (softCoulomb_eq_boys m r).symm
lemma mupos (a) : 0 ≤ mu a := by unfold mu; /-> ⊢ 0 ≤ 1 / √(ww + vv a) -/ positivity
lemma sanl (a) {l r:ℝ} (h:0 ≤ l) (k:l ≤ r) : sof (mu a) r ≤ sof (mu a) l := by
  simp only [sofe,softCoulomb]
  --> ⊢ 2 / √Real.pi * ∫ (t : ℝ) in 0..mu a, Real.exp (-t ^ 2 * r ^ 2) ≤ 2 / √Real.pi * ∫ (t : ℝ) in 0..mu a, Real.exp (-t ^ 2 * l ^ 2)
  refine mul_le_mul_of_nonneg_left (intervalIntegral.integral_mono_on (mupos a) (Continuous.intervalIntegrable (by fun_prop) _ _) (Continuous.intervalIntegrable (by fun_prop) _ _) fun t _=>?_) (by positivity)
  --> t : ℝ;  x✝ : t ∈ Set.Icc 0 (mu a)  ⊢ Real.exp (-t ^ 2 * r ^ 2) ≤ Real.exp (-t ^ 2 * l ^ 2)
  simp only [neg_mul]; /-> ⊢ Real.exp (-(t ^ 2 * r ^ 2)) ≤ Real.exp (-(t ^ 2 * l ^ 2)) -/ gcongr
lemma radOK (h:Low.Facts) {n} (hn:n<9) {r:ℝ} (hr:0<r) : NZ n ≤ ∑t∈range 2,GG n t r+(∑i∈range 8,qq (n*8+i)*sof (mu (n*8+i)) r+cc n)*r := by
  have ⟨_,_,_,_,_,_,_,_,⟨m0,m1⟩,c,tl,_⟩ := h
  --> left✝⁷ : ∀ n < 9, ∀ t < 2, ∀ i < 3, 0 < aa n t i ∧ 1 ≤ aa n t i * 1000;  left✝⁶ : ∀ n < 9, 0 < zz n
  --> left✝⁵ : 0 < ww;  left✝⁴ : ∀ a < 72, 0 < vv a
  --> left✝³ : ∀ n < 9, ∀ k < 400001, Pu n k * 100000 ≤ ↑(env n k)
  --> left✝² : ∀ n < 9, ∀ k < 400000, env n (k + 1) ≤ env n k
  --> left✝¹ : ∑ n ∈ range 9, env n 400000 ≤ 100000;  left✝ : bad 15 0 0 0 = 0;  m0 : mesh 0 = 0
  --> m1 : mesh 200000 = 100000000
  --> c : ∀ n < 9, ∀ i < 200000, 0 ≤ mesh i ∧ NZ n ≤ cell n (mesh i) (mesh (i + 1))
  --> tl : ∀ n < 9, 0 ≤ cc n ∧ NZ n ≤ ∑ t ∈ range 2, ∑ i ∈ range 3, ∑ j ∈ range 3, ∑ k ∈ range 4, -|co n t i j k| / 1000000 + ∑ i ∈ range 8, -|qq (n * 8 + i)| + cc n * 100000000
  --> right✝ : True
  rcases le_total r 100000000 with L|L
  --> L : r ≤ 100000000
  · obtain ⟨m,hm,a,b⟩:=exists_mesh_cell (m:=200000) (x:=r) mesh (by norm_num) (by rw [m0,m1]; /-> ⊢ r ∈ Set.Icc 0 100000000 -/ exact ⟨hr.le,L⟩)
    --> m : ℕ;  hm : m < 200000;  a : mesh m ≤ r;  b : r ≤ mesh (m + 1)
    obtain ⟨p,c⟩:=c n hn m hm
    --> p : 0 ≤ mesh m;  c : NZ n ≤ cell n (mesh m) (mesh (m + 1))
    have p' := hr.le.trans b
    --> p' : 0 ≤ mesh (m + 1)
    refine c.trans (add_le_add ?_ ((mnm _ a b).1.trans (mul_le_mul_of_nonneg_right ?_ hr.le)))
    --> ⊢ Gl n (mesh m) (mesh (m + 1)) ≤ ∑ t ∈ range 2, GG n t r
    · refine sle fun t ht=>sle fun i hi=>sle fun j hj=>sle fun k _=>(mnm _ ?_ ?_).1
      --> t : ℕ;  ht : t < 2;  i : ℕ;  hi : i < 3;  j : ℕ;  hj : j < 3;  k : ℕ;  x✝ : k < 4
      --> ⊢ mesh m ^ k * Real.exp (-AA n t i j * mesh (m + 1) ^ 2) ≤ r ^ k * Real.exp (-AA n t i j * r ^ 2)
      all_goals exact mul_le_mul (by gcongr) (exl (Apos h hn ht hi hj) (by gcongr)) (by positivity) (by positivity)
    --> ⊢ Sl n (mesh m) (mesh (m + 1)) ≤ ∑ i ∈ range 8, qq (n * 8 + i) * sof (mu (n * 8 + i)) r + cc n
    · exact add_le_add (sle fun i _=>(mnm _ (sanl _ hr.le b) (sanl _ p a)).1) le_rfl
  --> L : 100000000 ≤ r
  · obtain ⟨p,c⟩:=tl n hn
    --> p : 0 ≤ cc n
    --> c : NZ n ≤ ∑ t ∈ range 2, ∑ i ∈ range 3, ∑ j ∈ range 3, ∑ k ∈ range 4, -|co n t i j k| / 1000000 + ∑ i ∈ range 8, -|qq (n * 8 + i)| + cc n * 100000000
    rw [add_mul,←add_assoc,sum_mul]
    --> ⊢ NZ n ≤ ∑ t ∈ range 2, GG n t r + ∑ i ∈ range 8, qq (n * 8 + i) * sof (mu (n * 8 + i)) r * r + cc n * r
    refine c.trans (add_le_add (add_le_add ?_ (sle fun i _=>?_)) (by gcongr))
    --> ⊢ ∑ t ∈ range 2, ∑ i ∈ range 3, ∑ j ∈ range 3, ∑ k ∈ range 4, -|co n t i j k| / 1000000 ≤ ∑ t ∈ range 2, GG n t r
    · refine sle fun t ht=>sle fun i hi=>sle fun j hj=>sle fun k hk=>?_
      --> t : ℕ;  ht : t < 2;  i : ℕ;  hi : i < 3;  j : ℕ;  hj : j < 3;  k : ℕ;  hk : k < 4
      --> ⊢ -|co n t i j k| / 1000000 ≤ co n t i j k * (r ^ k * Real.exp (-AA n t i j * r ^ 2))
      have A:=Apos h hn ht hi hj
      --> A : 1 / 500 ≤ AA n t i j
      have k4 : (k:ℝ) ≤ 4 := by exact_mod_cast hk.le
      have e:=Real.add_one_le_exp r
      --> e : r + 1 ≤ Real.exp r
      have a : r^k*Real.exp (-AA n t i j*r^2)*1000000 ≤ 1 := calc
        _  ≤  Real.exp r^k*Real.exp (-AA n t i j*r^2)*Real.exp r := by gcongr <;> linarith only [e,L]
        _  ≤  1 := by
          rw [←Real.exp_nat_mul,←Real.exp_add,←Real.exp_add,Real.exp_le_one_iff]
          --> ⊢ ↑k * r + -AA n t i j * r ^ 2 + r ≤ 0
          have : 5 ≤ AA n t i j*r := by nlinarith only [A,L]
          nlinarith only [this,k4,hr]
      have b : 0 ≤ r^k*Real.exp (-AA n t i j*r^2) := by positivity
      nlinarith only [a,b,neg_abs_le (co n t i j k),abs_nonneg (co n t i j k)]
    --> i : ℕ;  x✝ : i < 8  ⊢ -|qq (n * 8 + i)| ≤ qq (n * 8 + i) * sof (mu (n * 8 + i)) r * r
    · have a := (le_div_iff₀ hr).1 (softCoulomb_le (mu (n*8+i)) hr)
      --> a : softCoulomb (mu (n * 8 + i)) r * r ≤ 1
      have b := mul_nonneg (softCoulomb_nonneg (mupos (n*8+i)) r) hr.le
      --> b : 0 ≤ softCoulomb (mu (n * 8 + i)) r * r
      rw [sofe]
      --> ⊢ -|qq (n * 8 + i)| ≤ qq (n * 8 + i) * softCoulomb (mu (n * 8 + i)) r * r
      nlinarith only [a,b,neg_abs_le (qq (n*8+i)),abs_nonneg (qq (n*8+i))]
noncomputable def VV (x:Space) := -∑n∈range 9,∑t∈range 2,1/‖x-RR n‖*GG n t ‖x-RR n‖
lemma potOK (h:Low.Facts) : ∀ᵐx:Config 22,CC+∑i,VV (x i) ≤ coulomb nuclei x+nuclearRepulsion nuclei := by
  have ⟨_,_,w,v,_⟩:=h
  --> left✝¹ : ∀ n < 9, ∀ t < 2, ∀ i < 3, 0 < aa n t i ∧ 1 ≤ aa n t i * 1000;  left✝ : ∀ n < 9, 0 < zz n
  --> w : 0 < ww;  v : ∀ a < 72, 0 < vv a
  have S (f:ℕ → ℝ) (m) : ∑a∈range (m*8),f a=∑n∈range m,∑i∈range 8,f (n*8+i) := by
    induction m with
    --> ⊢ ∑ a ∈ range (0 * 8), f a = ∑ n ∈ range 0, ∑ i ∈ range 8, f (n * 8 + i)
    | zero => simp
    --> ih : ∑ a ∈ range (m * 8), f a = ∑ n ∈ range m, ∑ i ∈ range 8, f (n * 8 + i)
    --> ⊢ ∑ a ∈ range ((m + 1) * 8), f a = ∑ n ∈ range (m + 1), ∑ i ∈ range 8, f (n * 8 + i)
    | succ m ih => rw [Nat.succ_mul,sum_range_add,ih,sum_range_succ _ m]
  have A : ∀ᵐy:Space,VV y+(nuclei.map fun n=>n.1/‖y-n.2‖).sum ≤ ∑a∈range 72,qq a*sof (mu a) ‖y-RR (a/8)‖+∑n∈range 9,cc n := by
    filter_upwards [ae_all_iff.2 fun n=>volume.ae_ne (RR n)] with y hy
    --> y : Space;  hy : ∀ (i : ℕ), y ≠ RR i
    rw [S _ 9,nuc_eq,sum_nucleiOf,VV,←sum_neg_distrib,←sum_add_distrib,←sum_add_distrib]
    --> ⊢ ∑ x ∈ range 9, (-∑ t ∈ range 2, 1 / ‖y - RR x‖ * GG x t ‖y - RR x‖ + (NZ x, !₂[NX x 0, NX x 1, NX x 2]).1 / ‖y - (NZ x, !₂[NX x 0, NX x 1, NX x 2]).2‖) ≤ ∑ x ∈ range 9, (∑ i ∈ range 8, qq (x * 8 + i) * sof (mu (x * 8 + i)) ‖y - RR ((x * 8 + i) / 8)‖ + cc x)
    refine sle fun n hn=>?_
    --> n : ℕ;  hn : n < 9
    --> ⊢ -∑ t ∈ range 2, 1 / ‖y - RR n‖ * GG n t ‖y - RR n‖ + (NZ n, !₂[NX n 0, NX n 1, NX n 2]).1 / ‖y - (NZ n, !₂[NX n 0, NX n 1, NX n 2]).2‖ ≤ ∑ i ∈ range 8, qq (n * 8 + i) * sof (mu (n * 8 + i)) ‖y - RR ((n * 8 + i) / 8)‖ + cc n
    have r : 0<‖y-RR n‖ := by simpa [sub_eq_zero] using hy n
    have a := div_le_div_of_nonneg_right (radOK h hn r) r.le
    --> a : NZ n / ‖y - RR n‖ ≤ (∑ t ∈ range 2, GG n t ‖y - RR n‖ + (∑ i ∈ range 8, qq (n * 8 + i) * sof (mu (n * 8 + i)) ‖y - RR n‖ + cc n) * ‖y - RR n‖) / ‖y - RR n‖
    rw [add_div,mul_div_cancel_right₀ _ r.ne'] at a
    --> a : NZ n / ‖y - RR n‖ ≤ (∑ t ∈ range 2, GG n t ‖y - RR n‖) / ‖y - RR n‖ + …
    rw [sum_congr (s₁:=range 8) rfl (g:=fun i=>qq (n*8+i)*sof (mu (n*8+i)) ‖y-RR n‖) (fun i hi=>by rw [show (n*8+i)/8=n by have:=mem_range.1 hi; omega]),←mul_sum]
    --> ⊢ -(1 / ‖y - RR n‖ * ∑ i ∈ range 2, GG n i ‖y - RR n‖) + … ≤ ∑ i ∈ range 8, qq (n * 8 + i) * sof (mu (n * 8 + i)) ‖y - RR n‖ + cc n
    change _+NZ n/‖y-RR n‖ ≤ _
    --> ⊢ … + NZ n / ‖y - RR n‖ ≤ …
    linear_combination a
  have E : EE=∑a∈range 72,∑b∈range 72,qq a*sof (1/√(vv a+vv b)) ‖RR (a/8)-RR (b/8)‖*qq b := by
    refine sum_congr rfl fun a _=>sum_congr rfl fun b _=>?_
    --> a : ℕ;  x✝¹ : a ∈ range 72;  b : ℕ;  x✝ : b ∈ range 72
    --> ⊢ qq a * sof (1 / √(vv a + vv b)) (if a / 8 ≠ b / 8 then √|(NX (a / 8) 0 - NX (b / 8) 0) ^ 2 + (NX (a / 8) 1 - NX (b / 8) 1) ^ 2 + (NX (a / 8) 2 - NX (b / 8) 2) ^ 2| else 0) * qq b = …
    congr 3
    --> ⊢ … = ‖RR (a / 8) - RR (b / 8)‖
    by_cases e:a/8=b/8
    --> e : a / 8 = b / 8
    · simp [e]
    --> e : ¬a / 8 = b / 8
    · rw [if_pos e,abs_of_nonneg (by positivity),←Real.sqrt_sq (norm_nonneg _),nsq]; /-> ⊢ √(… + (NX (a / 8) 2 - NX (b / 8) 2) ^ 2) = √((RR (a / 8) - RR (b / 8)).ofLp 0 ^ 2 + (RR (a / 8) - RR (b / 8)).ofLp 1 ^ 2 + (RR (a / 8) - RR (b / 8)).ofLp 2 ^ 2) -/ rfl
  filter_upwards [ae_all_iff.2 fun i:Fin 22=>ae_particle A i,ae_distinct] with x a d
  --> x : Config 22
  --> a : ∀ (i : Fin 22), VV (x i) + (List.map (fun n => n.1 / ‖x i - n.2‖) nuclei).sum ≤ ∑ a ∈ range 72, qq a * sof (mu a) ‖x i - RR (a / 8)‖ + ∑ n ∈ range 9, cc n
  --> d : ∀ (i j : Fin 22), i ≠ j → x i ≠ x j
  have o:=onsager_clouds x (w:=fun _=>ww) (fun _=>w) (range 72) qq (fun a=>RR (a/8)) (v:=vv) fun a ha=>v a (mem_range.1 ha)
  --> o : ∑ i, (∑ a ∈ range 72, qq a * softCoulomb (1 / √(ww + vv a)) ‖x i - RR (a / 8)‖ - 1 / √(2 * Real.pi * ww)) - (∑ a ∈ range 72, ∑ b ∈ range 72, qq a * softCoulomb (1 / √(vv a + vv b)) ‖RR (a / 8) - RR (b / 8)‖ * qq b) / 2 ≤ ∑ i, ∑ j < i, softCoulomb (1 / √(ww + ww)) ‖x i - x j‖
  have o:=o.trans (sum_le_sum fun i _=>sum_le_sum fun j hj=>softCoulomb_le _ (norm_pos_iff.2 (sub_ne_zero.2 (d i j (Finset.mem_Iio.1 hj).ne'))))
  --> o : … ≤ ∑ i, ∑ i_1 < i, 1 / ‖x i - x i_1‖
  have a:=sum_le_sum (s:=univ) fun i _=>a i
  --> a : ∑ i, (VV (x i) + …) ≤ ∑ i, (… + ∑ n ∈ range 9, cc n)
  have e : nuclearRepulsion nuclei=EN := by rw [nuc_eq,nuclearRepulsion_nucleiOf]; /-> ⊢ ∑ a ∈ range 9, ∑ b ∈ range a, NZ a * NZ b / √(∑ k ∈ range 3, (NX a k - NX b k) ^ 2) = EN -/ rfl
  simp only [CC,E,e,coulomb,sofe,mu,sum_add_distrib,sum_sub_distrib,sum_const,card_univ,Fintype.card_fin,nsmul_eq_mul,Nat.cast_ofNat] at a o ⊢
  --> a : ∑ x_1, VV (x x_1) + ∑ x_1, (List.map (fun n => n.1 / ‖x x_1 - n.2‖) nuclei).sum ≤ ∑ x_1, ∑ x_2 ∈ range 72, qq x_2 * softCoulomb (1 / √(ww + vv x_2)) ‖x x_1 - RR (x_2 / 8)‖ + 22 * ∑ n ∈ range 9, cc n
  --> o : ∑ x_1, ∑ a ∈ range 72, qq a * softCoulomb (1 / √(ww + vv a)) ‖x x_1 - RR (a / 8)‖ - 22 * (1 / √(2 * Real.pi * ww)) - … ≤ ∑ i, ∑ i_1 < i, 1 / ‖x i - x i_1‖
  --> ⊢ EN - (∑ x ∈ range 72, ∑ x_1 ∈ range 72, qq x * softCoulomb (1 / √(vv x + vv x_1)) ‖RR (x / 8) - RR (x_1 / 8)‖ * qq x_1) / 2 - 22 * (1 / √(2 * Real.pi * ww) + ∑ n ∈ range 9, cc n) + ∑ i, VV (x i) ≤ ∑ x_1, ∑ j < x_1, 1 / ‖x x_1 - x j‖ - ∑ x_1, (List.map (fun n => n.1 / ‖x x_1 - n.2‖) nuclei).sum + EN
  linarith only [a,o]
lemma isum {f:ℕ → ℕ → Space → ℝ} {g:Space → ℝ} (h:∀n<9,∀t<2,Weight (f n t)) (hg:Rapid g) : ∫x,(∑n∈range 9,∑t∈range 2,f n t x)*g x=∑n∈range 9,((∫x,f n 0 x*g x)+∫x,f n 1 x*g x) := by
  simp only [sum_range_succ _ 1,sum_range_one,sum_mul,add_mul]
  --> ⊢ ∫ (x : Space), ∑ x_1 ∈ range 9, (f x_1 0 x * g x + f x_1 1 x * g x) = …
  have I (n) (hn:n∈range 9) (t) (ht:t<2) := ((h n (mem_range.1 hn) t ht).mul_rapid hg).integrable
  --> I : ∀ n ∈ range 9, ∀ t < 2, Integrable (fun x => f n t x * g x) volume
  rw [integral_finsetSum]
  --> ⊢ ∑ i ∈ range 9, ∫ (a : Space), f i 0 a * g a + f i 1 a * g a = …
  · exact sum_congr rfl fun n hn=>integral_add (I n hn 0 (by omega)) (I n hn 1 (by omega))
  --> ⊢ ∀ i ∈ range 9, Integrable (fun x => f i 0 x * g x + f i 1 x * g x) volume
  · exact fun n hn=>(I n hn 0 (by omega)).add (I n hn 1 (by omega))
lemma lower (h:Low.Facts) : LB ≤ quantity := by
  have a := fun n hn t ht i hi=>(h.1 n hn t ht i hi).1
  --> a : ∀ n < 9, ∀ t < 2, ∀ i < 3, 0 < aa n t i
  have z := h.2.1
  --> z : ∀ n < 9, 0 < zz n
  have W : Weight VV := by
    unfold VV
    --> ⊢ Weight fun x => -∑ n ∈ range 9, ∑ t ∈ range 2, 1 / ‖x - RR n‖ * GG n t ‖x - RR n‖
    apply Weight.neg; apply Weight.sum; intro n hn; apply Weight.sum; intro t ht
    --> n : ℕ;  hn : n ∈ range 9;  t : ℕ;  ht : t ∈ range 2
    --> ⊢ Weight fun x => 1 / ‖x - RR n‖ * GG n t ‖x - RR n‖
    exact (tch (a n (mem_range.1 hn) t (mem_range.1 ht))).2
  have O (n) (hn:n<9) := orbOK (a n hn 0 (by omega)) (z n hn) fun x=>
    (single_le_sum (f:=fun t=>ch n t ‖x-RR n‖^2) (fun _ _=>sq_nonneg _) (show 0∈range 2 by simp)).trans
    ((single_le_sum (f:=fun n=>∑t∈range 2,ch n t ‖x-RR n‖^2) (fun _ _=>by positivity) (mem_range.2 hn)).trans (part h x))
  --> O : ∀ n < 9, Rapid (orb n) ∧ ∫ (x : Space), orb n x ^ 2 ≤ 1
  have one (u:Space → ℝ) (hu:Test u) : 0*∫y,u y^2 ≤ form₁ VV u u+∑n∈range 9,3*zz n^2/8*(∫y,orb n y*u y)^2 := by
    have k : ∫x,(∑n∈range 9,∑t∈range 2,ch n t ‖x-RR n‖^2)*gradSq u x ≤ ∫x,gradSq u x :=
      integral_mono_of_nonneg (.of_forall fun x=>by simp only [gradSq,Pi.zero_apply]; positivity) (by fun_prop) (.of_forall fun x=>mul_le_of_le_one_left (by unfold gradSq; positivity) (part h x))
    rw [isum (fun n hn t ht=>((tch (a n hn t ht)).1.pow 2).slow.weight) (by fun_prop)] at k
    --> k : ∑ n ∈ range 9, ((∫ (x : Space), ch n 0 ‖x - RR n‖ ^ 2 * gradSq u x) + ∫ (x : Space), ch n 1 ‖x - RR n‖ ^ 2 * gradSq u x) ≤ ∫ (x : Space), gradSq u x
    rw [form₁_self W hu.trial]
    --> ⊢ 0 * ∫ (y : Space), u y ^ 2 ≤ ((∫ (x : Space), gradSq u x) / 2 + ∫ (x : Space), VV x * u x ^ 2) + …
    simp only [VV,neg_mul,integral_neg]
    --> ⊢ 0 * ∫ (y : Space), u y ^ 2 ≤ ((∫ (x : Space), gradSq u x) / 2 + -∫ (a : Space), (∑ n ∈ range 9, ∑ t ∈ range 2, 1 / ‖a - RR n‖ * GG n t ‖a - RR n‖) * u a ^ 2) + …
    rw [isum (fun n hn t ht=>(tch (a n hn t ht)).2) (by fun_prop)]
    --> ⊢ 0 * ∫ (y : Space), u y ^ 2 ≤ (∫ (x : Space), gradSq u x) / 2 + -∑ n ∈ range 9, ((∫ (x : Space), 1 / ‖x - RR n‖ * GG n 0 ‖x - RR n‖ * u x ^ 2) + ∫ (x : Space), 1 / ‖x - RR n‖ * GG n 1 ‖x - RR n‖ * u x ^ 2) + …
    have s := sle fun n hn=>add_le_add (shellPart (a n hn 0 (by omega)) (z n hn) hu) (hardyPart (a n hn 1 (by omega)) hu)
    --> s : ∑ i ∈ range 9, ((2 * ∫ (x : Space), 1 / ‖x - RR i‖ * GG i 0 ‖x - RR i‖ * u x ^ 2) + 2 * ∫ (x : Space), 1 / ‖x - RR i‖ * GG i 1 ‖x - RR i‖ * u x ^ 2) ≤ ∑ i ∈ range 9, ((∫ (x : Space), ch i 0 ‖x - RR i‖ ^ 2 * gradSq u x) + 2 * (3 * zz i ^ 2 / 8 * (∫ (x : Space), orb i x * u x) ^ 2) + ∫ (x : Space), ch i 1 ‖x - RR i‖ ^ 2 * gradSq u x)
    simp only [sum_add_distrib,←mul_sum] at s k ⊢
    --> s : (2 * ∑ i ∈ range 9, …) + 2 * ∑ i ∈ range 9, … ≤ (∑ x ∈ range 9, ∫ (x_1 : Space), ch x 0 ‖x_1 - RR x‖ ^ 2 * gradSq u x_1) + 2 * ∑ i ∈ range 9, 3 * zz i ^ 2 / 8 * (∫ (x : Space), orb i x * u x) ^ 2 + ∑ x ∈ range 9, ∫ (x_1 : Space), ch x 1 ‖x_1 - RR x‖ ^ 2 * gradSq u x_1
    --> k : (∑ x ∈ range 9, ∫ (x_1 : Space), ch x 0 ‖x_1 - RR x‖ ^ 2 * gradSq u x_1) + ∑ x ∈ range 9, ∫ (x_1 : Space), ch x 1 ‖x_1 - RR x‖ ^ 2 * gradSq u x_1 ≤ ∫ (x : Space), gradSq u x
    --> ⊢ 0 * ∫ (y : Space), u y ^ 2 ≤ (∫ (x : Space), gradSq u x) / 2 + -((∑ x ∈ range 9, ∫ (x_1 : Space), 1 / ‖x_1 - RR x‖ * GG x 0 ‖x_1 - RR x‖ * u x_1 ^ 2) + ∑ x ∈ range 9, ∫ (x_1 : Space), 1 / ‖x_1 - RR x‖ * GG x 1 ‖x_1 - RR x‖ * u x_1 ^ 2) + …
    linarith only [s,k]
  have reg := regular_molecule 22 11 nuclei
  --> reg : Regular (molecule 22 11 nuclei)
  refine reg.le_groundEnergy_iff.2 fun ψ t p=>?_
  --> ψ : (Fin 22 → Space) → ℝ;  t : Test ψ;  p : (molecule 22 11 nuclei).Allowed ψ
  --> ⊢ LB * ∫ (x : Fin 22 → Space), ψ x ^ 2 ≤ (molecule 22 11 nuclei).energy ψ
  have F (s) := filling_squares (up:=11) s (by norm_num) p t W (fun n hn=>(O n (mem_range.1 hn)).1) (fun _ _=>by positivity) one
  --> F : ∀ (s : ℕ), (↑(spinCount 22 11 s) * 0 - ∑ a ∈ range 9, 3 * zz a ^ 2 / 8 * ∫ (y : Space), orb a y ^ 2) * ∫ (x : Config 22), ψ x ^ 2 ≤ ∑ i with spin 11 i = s, ((∫ (x : Config 22), gradSqOf i ψ x) / 2 + ∫ (x : Config 22), VV (x i) * ψ x ^ 2)
  have f := add_spins (F 0) (F 1)
  --> f : ((↑(spinCount 22 11 0) * 0 - ∑ a ∈ range 9, 3 * zz a ^ 2 / 8 * ∫ (y : Space), orb a y ^ 2) * ∫ (x : Config 22), ψ x ^ 2) + (↑(spinCount 22 11 1) * 0 - ∑ a ∈ range 9, 3 * zz a ^ 2 / 8 * ∫ (y : Space), orb a y ^ 2) * ∫ (x : Config 22), ψ x ^ 2 ≤ ∑ i, ((∫ (x : Config 22), gradSqOf i ψ x) / 2 + ∫ (x : Config 22), VV (x i) * ψ x ^ 2)
  have w := reg.weight
  --> w : Weight (molecule 22 11 nuclei).potential
  have I (i:Fin 22) : Integrable fun x:Config 22=>VV (x i)*ψ x^2 := by fun_prop
  have J := integrable_finsetSum univ fun i _=>I i
  --> J : Integrable (fun a => ∑ i, VV (a i) * ψ a ^ 2) volume
  have P : ∫x,(CC*ψ x^2+∑i,VV (x i)*ψ x^2) ≤ ∫x,(molecule 22 11 nuclei).potential x*ψ x^2 := by
    refine integral_mono_ae (Integrable.add (by fun_prop) J) (w.mul_rapid (by fun_prop)).integrable ?_
    --> ⊢ (fun x => …) ≤ᵐ[volume] fun x => …
    filter_upwards [potOK h] with x hx
    --> x : Fin 22 → Space;  hx : CC + ∑ i, VV (x i) ≤ coulomb nuclei x + nuclearRepulsion nuclei
    --> ⊢ CC * ψ x ^ 2 + ∑ i, VV (x i) * ψ x ^ 2 ≤ (molecule 22 11 nuclei).potential x * ψ x ^ 2
    rw [←sum_mul,←add_mul]
    --> ⊢ (CC + ∑ i, VV (x i)) * ψ x ^ 2 ≤ (molecule 22 11 nuclei).potential x * ψ x ^ 2
    exact mul_le_mul_of_nonneg_right hx (sq_nonneg _)
  rw [integral_add (by fun_prop) J,integral_const_mul,integral_finsetSum _ fun i _=>I i] at P
  --> P : (CC * ∫ (a : Config 22), ψ a ^ 2) + ∑ i, ∫ (a : Config 22), VV (a i) * ψ a ^ 2 ≤ …
  have T := mul_le_mul_of_nonneg_right (sle fun n hn=>mul_le_of_le_one_right (show 0 ≤ 3*zz n^2/8 by positivity) (O n hn).2) (show 0 ≤ ∫x,ψ x^2 by positivity)
  --> T : (∑ i ∈ range 9, 3 * zz i ^ 2 / 8 * ∫ (x : Space), orb i x ^ 2) * ∫ (x : Fin 22 → Space), ψ x ^ 2 ≤ (∑ i ∈ range 9, 3 * zz i ^ 2 / 8) * ∫ (x : Fin 22 → Space), ψ x ^ 2
  rw [energy_eq w t.trial,LB]
  --> ⊢ (CC - 2 * ∑ n ∈ range 9, 3 * zz n ^ 2 / 8) * ∫ (x : Fin 22 → Space), ψ x ^ 2 ≤ ∑ i, (∫ (x : Config 22), gradSqOf i ψ x) / (2 * (molecule 22 11 nuclei).mass i) + ∫ (x : Fin 22 → Space), (molecule 22 11 nuclei).potential x * ψ x ^ 2
  simp only [show ∀i,(molecule 22 11 nuclei).mass i=1 from fun _=>rfl,mul_one]
  --> ⊢ … ≤ ∑ x, (∫ (x_1 : Config 22), gradSqOf x ψ x_1) / 2 + …
  rw [sum_add_distrib] at f
  --> f : … ≤ ∑ x, (∫ (x_1 : Config 22), gradSqOf x ψ x_1) / 2 + ∑ x, ∫ (x_1 : Config 22), VV (x_1 x) * ψ x_1 ^ 2
  linarith only [f,P,T]
end

-- Module Up
def Up.Facts : Prop :=
  (∀ «p» : ℕ, «p» < (78 : ℕ) → ((0 : ℝ) < (Numerics.«ga» «p»))) ∧
  (∀ «i» : ℕ, «i» < (11 : ℕ) → ((0 : ℝ) < (Numerics.«gW» «i» «i»))) ∧
  (((Numerics.«EN» + (∑ «p» ∈ Finset.range (78 : ℕ), (∑ «q» ∈ Finset.range (78 : ℕ), (((Numerics.«gP» «p» «q») + (Numerics.«gP» «p» «q»)) * (Numerics.«gH» «p» «q»))))) + ((∑ «p» ∈ Finset.range (78 : ℕ), (∑ «q» ∈ Finset.range (78 : ℕ), (Numerics.«gF» «p» «q»))) / (2 : ℝ))) < (-(110.0416 : ℝ))) ∧
  True
section
open QM Numerics Finset
noncomputable def bas (p:ℕ) := gto (ga p) !₂[gR p 0,gR p 1,gR p 2] (fun _=>0)
lemma hc0 (p:ℝ) (X:Space) : hermiteCoulomb 0 p ![0,0,0] X=boys 0 (p*(X 0^2+X 1^2+X 2^2)) := by
  have a (x) : qm_gauss_coefficient 0 0 x=1 := by rw [qm_gauss_coefficient]; simp
  have b (x e t) : qm_boys_down 0 0 x e t=t := by rw [qm_boys_down]; simp
  rw [hermiteCoulomb_eq]
  change qm_hermite_coulomb p 0 0 0 _ _ _=_
  simp [qm_hermite_coulomb,a,b]
lemma tri (T G:ℕ → ℕ → ℝ) (h:∀r s,G r s=G s r) (n) : ∑r∈range n,∑s∈range n,T r s*G r s=∑r∈range n,(T r r*G r r+∑s∈range r,(T r s+T s r)*G r s) := by
  induction n with
  --> ⊢ ∑ r ∈ range 0, ∑ s ∈ range 0, T r s * G r s = ∑ r ∈ range 0, …
  | zero => simp
  | succ n ih =>
    --> ih : ∑ r ∈ range n, ∑ s ∈ range n, T r s * G r s = ∑ r ∈ range n, (T r r * G r r + ∑ s ∈ range r, (T r s + T s r) * G r s)
    --> ⊢ ∑ r ∈ range (n + 1), ∑ s ∈ range (n + 1), T r s * G r s = ∑ r ∈ range (n + 1), …
    conv_rhs => rw [sum_range_succ,←ih]
    --> ⊢ … = ∑ r ∈ range n, ∑ s ∈ range n, T r s * G r s + (T n n * G n n + ∑ s ∈ range n, (T n s + T s n) * G n s)
    simp only [sum_range_succ,sum_add_distrib,add_mul]
    --> ⊢ ∑ x ∈ range n, ∑ s ∈ range n, T x s * G x s + ∑ s ∈ range n, T n s * G n s + (∑ x ∈ range n, T x n * G x n + T n n * G n n) = ∑ x ∈ range n, ∑ s ∈ range n, T x s * G x s + (T n n * G n n + (∑ s ∈ range n, T n s * G n s + ∑ x ∈ range n, T x n * G n x))
    rw [sum_congr rfl (fun r _=>congrArg (T r n*·) (h r n))]
    --> ⊢ … + (∑ r ∈ range n, T r n * G n r + T n n * G n n) = …
    ring
lemma gsym (p q r s) : gG p q r s=gG p q s r := by
  have e (h u v) : qm_expansion 0 0 0 h u v=1 := by rw [qm_expansion]; /-> ⊢ (if 0 + 0 < 0 then 0 else if 0 > 0 then (if 0 = 0 then 0 else h * qm_expansion (0 - 1) 0 (0 - 1) h u v) + u * qm_expansion (0 - 1) 0 0 h u v + ↑(0 + 1) * qm_expansion (0 - 1) 0 (0 + 1) h u v else if 0 > 0 then (if 0 = 0 then 0 else h * qm_expansion 0 (0 - 1) (0 - 1) h u v) + v * qm_expansion 0 (0 - 1) 0 h u v + ↑(0 + 1) * qm_expansion 0 (0 - 1) (0 + 1) h u v else 1) = 1 -/ simp
  have a (k) : pr r s k=pr s r k := by simp only [pr,qm_product,e]; congr 2; /-> ⊢ -(ga r * ga s / (ga r + ga s)) * (gR r k - gR s k) ^ 2 = -(ga s * ga r / (ga s + ga r)) * (gR s k - gR r k) ^ 2 -/ ring
  have b (k) : gQ r s k=gQ s r k := by unfold gQ; /-> ⊢ (ga r * gR r k + ga s * gR s k) / (ga r + ga s) = (ga s * gR s k + ga r * gR r k) / (ga s + ga r) -/ ring
  simp only [gG,gK,a,b,add_comm (ga r) (ga s)]
lemma upper (h:Up.Facts) : quantity < -110.0416 := by
  obtain ⟨ha,hw,he,_⟩ := h
  --> ha : ∀ p < 78, 0 < ga p;  hw : ∀ i < 11, 0 < gW i i
  --> he : EN + ∑ p ∈ range 78, ∑ q ∈ range 78, (gP p q + gP p q) * gH p q + (∑ p ∈ range 78, ∑ q ∈ range 78, gF p q) / 2 < -110.0416
  --> right✝ : True
  have hb : ∀p<78,Trial (bas p) := fun p hp => by have := ha p hp; unfold bas; /-> p : ℕ;  hp : p < 78;  this : 0 < ga p  ⊢ Trial (gto (ga p) !₂[gR p 0, gR p 1, gR p 2] fun x => 0) -/ fun_prop (disch:=assumption)
  have pos := fun p hp q hq => add_pos (ha p hp) (ha q hq)
  --> pos : ∀ p < 78, ∀ q < 78, 0 < ga p + ga q
  have ho := orbitals_of_gramSchmidt (n:=11) (U:=gU) hb gS gC gW
    (fun p hp q hq => by simp [bas,gto_overlap (pos p hp q hq),Fin.prod_univ_three,gS,ov])
    (fun j _ i _ => by rw [gW]; try simp only [Finset.sum_range])
    (fun i p => by rw [gU]; try simp only [Finset.sum_range]) hw
  --> ho : Orbitals 11 (combine 78 bas gU)
  obtain ⟨t,pa,no⟩ := occupy_spec (N:=22) ho ho rfl
  --> t : Trial (occupy 22 11 (combine 78 bas gU) (combine 78 bas gU))
  --> pa : Pauli 11 (occupy 22 11 (combine 78 bas gU) (combine 78 bas gU))
  --> no : ∫ (x : Config 22), occupy 22 11 (combine 78 bas gU) (combine 78 bas gU) x ^ 2 = 1
  have e := (elements_molecule 22 11 nuclei).density (P:=gP) (Q:=gP) hb ho ho rfl (fun _ _=>rfl) (fun _ _=>rfl)
  have reg := regular_molecule 22 11 nuclei
  --> reg : Regular (molecule 22 11 nuclei)
  refine lt_of_le_of_lt (reg.groundEnergy_le (Smoothable.admits (smoothable_pauli 11) t pa) (by rw [no]; norm_num) ?_) he
  --> ⊢ (molecule 22 11 nuclei).energy (occupy 22 11 (combine 78 bas gU) (combine 78 bas gU)) ≤ (EN + ∑ p ∈ range 78, ∑ q ∈ range 78, (gP p q + gP p q) * gH p q + (∑ p ∈ range 78, ∑ q ∈ range 78, gF p q) / 2) * ∫ (x : Config 22), occupy 22 11 (combine 78 bas gU) (combine 78 bas gU) x ^ 2
  rw [no,mul_one,←form_self,e]
  --> ⊢ nuclearRepulsion nuclei + ∑ p ∈ range 78, ∑ q ∈ range 78, (gP p q + gP p q) * form₁ (fun y => -(List.map (fun n => n.1 / ‖y - n.2‖) nuclei).sum) (bas p) (bas q) + (∑ p ∈ range 78, ∑ q ∈ range 78, ∑ r ∈ range 78, ∑ s ∈ range 78, ((gP p q + gP p q) * (gP r s + gP r s) - gP p s * gP q r - gP p s * gP q r) * ∫ (y : Space) (z : Space), (bas p * bas q) y * (bas r * bas s) z / ‖y - z‖) / 2 ≤ … + …
  apply le_of_eq
  refine congrArg₂ _ (congrArg₂ _ ?_ ?_) (congrArg (fun x:ℝ=>x/2) ?_)
  --> ⊢ nuclearRepulsion nuclei = EN
  · rw [nuc_eq,nuclearRepulsion_nucleiOf]; rfl
  --> ⊢ ∑ p ∈ range 78, ∑ q ∈ range 78, (gP p q + gP p q) * form₁ (fun y => -(List.map (fun n => n.1 / ‖y - n.2‖) nuclei).sum) (bas p) (bas q) = ∑ p ∈ range 78, ∑ q ∈ range 78, (gP p q + gP p q) * gH p q
  · refine sum_congr rfl fun p hp => sum_congr rfl fun q hq => congrArg _ ?_
    --> p : ℕ;  hp : p ∈ range 78;  q : ℕ;  hq : q ∈ range 78
    --> ⊢ form₁ (fun y => -(List.map (fun n => n.1 / ‖y - n.2‖) nuclei).sum) (bas p) (bas q) = gH p q
    rw [mem_range] at hp hq
    --> hp : p < 78;  hq : q < 78
    have h1 := hb p hp
    --> h1 : Trial (bas p)
    have h2 := hb q hq
    --> h2 : Trial (bas q)
    have v (n) : ∫x,1/‖x-RR n‖*(bas p x*bas q x)=gV p q n := by
      unfold bas
      --> ⊢ ∫ (x : Space), 1 / ‖x - RR n‖ * (gto (ga p) !₂[gR p 0, gR p 1, gR p 2] (fun x => 0) x * gto (ga q) !₂[gR q 0, gR q 1, gR q 2] (fun x => 0) x) = gV p q n
      rw [gto_coulomb (pos p hp q hq)]
      --> ⊢ (2 * Real.pi / (ga p + ga q) * hermiteSum (ga p) !₂[gR p 0, gR p 1, gR p 2] (fun x => 0) (ga q) !₂[gR q 0, gR q 1, gR q 2] (fun x => 0) fun t => hermiteCoulomb 0 (ga p + ga q) t (productCentre (ga p) !₂[gR p 0, gR p 1, gR p 2] (ga q) !₂[gR q 0, gR q 1, gR q 2] - RR n)) = gV p q n
      simp [hermiteSum,hc0,productCentre,RR,gV,gK,gQ,pr]
      ring
    have w : ∫x,-(∑n∈range 9,NZ n/‖x-RR n‖)*(bas p x*bas q x)= -∑n∈range 9,NZ n*gV p q n := by
      simp only [←v,←integral_const_mul]
      --> ⊢ … = -∑ x ∈ range 9, ∫ (a : Space), NZ x * (1 / ‖a - RR x‖ * (bas p a * bas q a))
      rw [←integral_finsetSum _ (by intros; fun_prop),←integral_neg]
      --> ⊢ … = ∫ (a : Space), -∑ i ∈ range 9, NZ i * (1 / ‖a - RR i‖ * (bas p a * bas q a))
      simp [sum_mul,div_eq_mul_inv,mul_assoc]
    simp only [nuc_eq,sum_nucleiOf]
    --> ⊢ form₁ (fun y => -∑ x ∈ range 9, NZ x / ‖y - !₂[NX x 0, NX x 1, NX x 2]‖) (bas p) (bas q) = gH p q
    rw [form₁_eq (by fun_prop) h1 h2]
    --> ⊢ ∑ k, (∫ (x : Space), pd (unit k) (bas p) x * pd (unit k) (bas q) x) / 2 + ∫ (x : Space), (-∑ x_1 ∈ range 9, NZ x_1 / ‖x - !₂[NX x_1 0, NX x_1 1, NX x_1 2]‖) * (bas p x * bas q x) = gH p q
    unfold RR at w
    --> w : ∫ (x : Space), (-∑ n ∈ range 9, NZ n / ‖x - !₂[NX n 0, NX n 1, NX n 2]‖) * (bas p x * bas q x) = -∑ n ∈ range 9, NZ n * gV p q n
    rw [w]
    --> ⊢ … + -∑ n ∈ range 9, NZ n * gV p q n = gH p q
    simp [bas,gto_slopes (pos p hp q hq),Fin.sum_univ_three,Fin.prod_univ_three,gH,ov,sl]
    ring
  --> ⊢ ∑ p ∈ range 78, … = ∑ p ∈ range 78, ∑ q ∈ range 78, gF p q
  · refine sum_congr rfl fun p hp => sum_congr rfl fun q hq => Eq.trans (sum_congr rfl fun r hr => sum_congr rfl fun s hs => congrArg (gT p q r s*·) ?_) (tri (gT p q) (gG p q) (gsym p q) 78)
    --> p : ℕ;  hp : p ∈ range 78;  q : ℕ;  hq : q ∈ range 78;  r : ℕ;  hr : r ∈ range 78;  s : ℕ
    --> hs : s ∈ range 78
    --> ⊢ ∫ (y : Space) (z : Space), (bas p * bas q) y * (bas r * bas s) z / ‖y - z‖ = gG p q r s
    rw [mem_range] at hp hq hr hs
    --> hp : p < 78;  hq : q < 78;  hr : r < 78;  hs : s < 78
    simp only [Pi.mul_apply,bas]
    --> ⊢ ∫ (y : Space) (z : Space), gto (ga p) !₂[gR p 0, gR p 1, gR p 2] (fun x => 0) y * gto (ga q) !₂[gR q 0, gR q 1, gR q 2] (fun x => 0) y * (gto (ga r) !₂[gR r 0, gR r 1, gR r 2] (fun x => 0) z * gto (ga s) !₂[gR s 0, gR s 1, gR s 2] (fun x => 0) z) / ‖y - z‖ = gG p q r s
    rw [gto_repulsion (pos p hp q hq) (pos r hr s hs)]
    simp [hermiteSum,hc0,productCentre,gG,gK,gQ,pr]
    generalize ga p+ga q=a
    --> a : ℝ  ⊢ (long)
    generalize ga r+ga s=b
    --> b : ℝ  ⊢ (long)
    ring
end

-- Module Main
def Main.Facts : Prop :=
  ((-(158.4482 : ℝ)) ≤ Numerics.«LB») ∧
  True
theorem Facts.Low (h : _root_.Facts) : Low.Facts := …  -- left out, as it's much like another proof
theorem Facts.Up (h : _root_.Facts) : Up.Facts := …  -- left out, as it's much like another proof
theorem Facts.Main (h : _root_.Facts) : Main.Facts :=
  ⟨h.2.2.2.2.2.2.2.2.2.2.2.2.2.2.1, trivial⟩
section
theorem main : Facts → Claim (-158.4482) ∧ ¬Claim (-110.0416) :=
  fun h => ⟨le_trans (by have := h.Main; unfold Main.Facts at this; linarith) (lower h.Low), not_le.2 (by have := upper h.Up; /-> this : quantity < -110.0416  ⊢ quantity < -110.0416 -/ linarith)⟩
end
```
